# The screening length at which a plasma ionises hydrogen: bounds proved in Lean

## Problem

I want a rigorous lower bound on the shortest screening length at which a proton in a plasma can still bind an electron. With any shorter one the atom has no bound state, which is the simplest picture of pressure ionisation and of the Mott transition. In atomic units, the Hamiltonian is −∇²/2 − exp(−r/D)/r, where D is the Debye screening length. The Lean also allows a factor cos(kr/D) in the potential, as in models of dense quantum plasmas, but k is zero here. The bound must be a length D below which no state has negative energy. The known value, from my own numerical solution, is 0.839903886698 bohr.

Please use the approach of Glaser, Martin, Grosse and Thirring, which rules out bound states by combining Hölder's inequality with a weighted Sobolev inequality, and find the tightest bound that it can give.

## Result

The exact value is 0.839903886698228015277755586461618809230872983908107146283016337251614994913741… The proved lower and upper bounds agree to 31265 decimal places. The bounds differ by 6.3e-31266 of the upper one. The known value quoted above is only approximate. The proof may go beyond the method asked for, which alone could give a much weaker bound.

## The claim in Lean 4

```lean
import Mathlib

open MeasureTheory

abbrev Space := EuclideanSpace ℝ (Fin 3)

/-- The wavenumber of the potential's oscillations, times the screening length. -/
noncomputable def wavenumber : ℝ := 0

/-- The square of the gradient of `ψ` at `x`. -/
noncomputable def gradSq (ψ : Space → ℝ) (x : Space) : ℝ :=
  ∑ k, fderiv ℝ ψ x (EuclideanSpace.single k 1) ^ 2

/-- Every state of an electron with the potential energy `V` has energy at least `E`. -/
def EnergyAtLeast (V : Space → ℝ) (E : ℝ) : Prop :=
  ∀ ψ : Space → ℝ, ContDiff ℝ (⊤ : ℕ∞) ψ → HasCompactSupport ψ →
    E * ∫ x, ψ x ^ 2 ≤ ∫ x, (gradSq ψ x / 2 + V x * ψ x ^ 2)

/-- The potential energy of an electron at `x`, if the proton's screening length is `D`. -/
noncomputable def potential (D : ℝ) (x : Space) : ℝ :=
  -Real.exp (-‖x‖ / D) * Real.cos (wavenumber * ‖x‖ / D) / ‖x‖

/-- If the screening length is less than `bound`, then no state has negative energy. -/
def Claim (bound : ℝ) : Prop :=
  ∀ D : ℝ, 0 < D → D < bound → EnergyAtLeast (potential D) 0
```

## Numerical facts

These assertions were checked in ball arithmetic. The proof assumes them, as the proposition `Facts` about exact real numbers, with their definitions in the namespace `Numerics`. A body of `...` stands for an array in the certificate.

```python
bits = 8896
wave = real(0)

# g is twice the screening length.
limbs = 131
base = real(2) ** 800
def limb(t: Nat) -> Real:
    return (((((((real(112009824774713405184530…(242 characters)) if t < 1 else real(479680123899184041972236…(241 characters))) if t < 2 else (real(604061043203832628234417…(241 characters)) if t < 3 else real(636567749693413788029723…(241 characters)))) if t < 4 else ((real(125208338990679760632939…(241 characters)) if t < 5 else real(616881497330131351751884…(241 characters))) if t < 6 else (real(218935286821104339314961…(241 characters)) if t < 7 else real(392212370940715552595444…(241 characters))))) if t < 8 else (((real(417880900234567305927037…(241 characters)) if t < 9 else real(45408 … (7931 more characters)
… (the rest is unrolled code or a table)
g = sum(limb(t) / base ** (t + 1) for t in range(limbs))

J = 20
NP = 14
NB = 213
Nmax = 66076
beta = real(2) ** 8000
H = real(2) ** 8040
HR = real(2) ** 743
E = 1 / real(2) ** 103912
PI = pi
gamma = 2 * g
def solved(l: Nat) -> Nat: ...
def N(l: Nat, b: Nat) -> Nat: ...
def Npre(l: Nat, b: Nat) -> Nat: ...
def off(kind: Nat, b: Nat) -> Nat: ...
def Db(b: Nat) -> Nat: ...
def Dn(n: Nat) -> Nat: ...

@table(8896)
def two(i: Nat) -> Real:
    return real(2) ** i

@table(8896)
def half(i: Nat) -> Real:
    return 1 / two(i)

# Exactly zero. Adding a multiple of it tells Arb how little accuracy is wanted.
fuzz = (1 / 3 - 1 / 3) * two(8896 - 24)

# y - angle(y, d) / pi is an integer next to y. The offset keeps dyadic values of y away from ties.
def angle(y: Real, d: Nat) -> Real:
    theta = y * PI + (half(10) + fuzz * half(d))
    c = cos(theta)
    return (PI / 2 if c == 0 else arctan(sin(theta) / c)) - half(10)

def word(x: Real, a: Nat, step: Nat, k: Nat) -> Nat:
    return a if k == 0 else word(x, a if x < a + step else a + step, step // 2, k - 1)

def words(x: Real, w: Nat, k: Nat) -> Real:
    top = word(x * half(w * (k - 1)), 0, 2 ** (w - 1), min(k, 1) * w) * two(w * (k - 1))
    return 0 if k == 0 else top + words(x - top, w, k - 1)

# An exact integer. It is the one nearest to x, if |x| < 2^d.
def nearest(x: Real, d: Nat) -> Real:
    return words(x + two(d) + half(1), d // (d // 62 + 1) + 1, d // 62 + 1) - two(d)

def search(kind: Nat, t: Nat, b: Nat, step: Nat, k: Nat) -> Nat:
    return b if k == 0 else search(kind, t, b if t < off(kind, b + step) else b + step, step // 2, k - 1)

def band(kind: Nat, t: Nat) -> Nat:
    return search(kind, t, 0, 256, 9)

# The first s levels of band b compose to a banded matrix. Its entry (n, n + i - s) is the sum of pc(b, s, i, m) n^m.
@table(NB, J + 1, 2 * J + 1, J + 1)
def pc(b: Nat, s: Nat, i: Nat, m: Nat) -> Real:
    def h(e: Nat) -> Real:
        return 0 if s == 0 else (real(e) - (s - 1)) * pc(b, s - 1, e, m) + (0 if m == 0 else pc(b, s - 1, e, m - 1))
    K = real(2 * (b * J + (s - 1)) + 3)
    return (real(1) if i == 0 and m == 0 else 0) if s == 0 else 2 * K * (0 if i < 1 else h(i - 1)) - K * K * h(i) - (0 if i < 2 else h(i - 2))

def horner(b: Nat, i: Nat, x: Real, m: Nat, k: Nat) -> Real:
    return 0 if k == 0 else pc(b, J, i, m) + x * horner(b, i, x, m + 1, k - 1)

@table(off(0, NB), 2 * J + 1)
def coef(t: Nat, i: Nat) -> Real:
    b = band(0, t)
    return horner(b, i, t - off(0, b), 0, J + 1)

# The same matrices applied to the sequences 1 (odd = 0) and (-1)^n (odd = 1).
@table(NB, J, 2, J + 1)
def source(b: Nat, s: Nat, odd: Nat, m: Nat) -> Real:
    return sum(pc(b, s, i, m) * (-1) ** (odd * (i + s)) for i in range(2 * s + 1))

invPi = 1 / PI
overPi = nearest(two(773) / PI, 773) * half(773)

# ---- Building the certificate. The proof uses only the main sweeps' recurrence, and that the results are integers. ----
def tword(t: Nat) -> Nat: ...
def tstart(m: Nat, i: Nat) -> Nat: ...
def tsign(m: Nat, i: Nat) -> Nat: ...
def tcount(m: Nat) -> Nat: ...

@table(J - 1, 1353)
def tcoef(m: Nat, i: Nat) -> Real:
    return (-1) ** tsign(m, i) * half(8080) * sum(tword(tstart(m, i) + t) * two(64 * t) for t in range(tstart(m, i + 1) - tstart(m, i)))

def newton(j: Nat, m: Nat, i: Nat, k: Nat) -> Real:
    return 0 if k == 0 else tcoef(m, i) + newton(j, m, i + 1, k - 1) * (2 * (j - i)) / (2 * j + 3 + m)

@table((NB - 1) * J, J - 1)
def response(j: Nat, m: Nat) -> Real:
    return newton(j, m, 0, min(j + 1, tcount(m))) if j % J + m + 1 < J else 0

# In the first band, the radii would grow along the recurrence, unless each quotient were made exact.
def quotient(x: Real, y: Real, d: Nat) -> Real:
    z = x * two(286)
    return (z - nearest(y * angle(z / y, d) * overPi, d)) / y * half(286)

def settle(b: Nat, x: Real) -> Real:
    return nearest(x * two(20), 8040 + 20) * half(20) if b == 0 else x

@table(NB, J, J)
def corner(b: Nat, s: Nat, n: Nat) -> Real:
    return sum(pc(b, s, s - n, m) * real(n) ** m for m in range(s + 1))

@table(solved(0) * J)
def carry0(j: Nat) -> Real:
    return settle(j // J, 0)

@table(off(1, NB))
def Y0(t: Nat) -> Real:
    def get(i: Nat) -> Real:
        return Y0(i) if i < t else 0
    b = band(1, t)
    o = off(1, b)
    mid = o + 2 * J + Npre(0, b)
    def first(i: Nat) -> Real:
        return beta if b == 0 else get(off(1, b - 1) + Npre(0, b - 1) + 4 * J - 1)
    def rest(n: Nat, poly: Nat, size: Nat) -> Real:
        row = off(0, b) + n
        here = poly + 3 * J + size - 1 - n
        start = poly + n % 2 * J
        x = real(n)
        def T(i: Nat) -> Real:
            return (coef(row, i) * Y0(here - i) if J <= n + i and n + i < size + J else 0) if here - i < t else 0
        def C(m: Nat, y: Real) -> Real:
            return Y0(start + m) + x * y if start + m < t else 0
        return (T(1) + T(2) + T(3) + T(4)) + (T(5) + T(6) + T(7) + T(8)) + (T(9) + T(10) + T(11) + T(12)) + (T(13) + T(14) + T(15) + T(16)) + (T(17) + T(18) + T(19) + T(20)) + (T(21) + T(22) + T(23) + T(24)) + (T(25) + T(26) + T(27) + T(28)) + (T(29) + T(30) + T(31) + T(32)) + (T(33) + T(34) + T(35) + T(36)) + (T(37) + T(38) + T(39) + T(40)) + C(0, C(1, C(2, C(3, C(4, C(5, C(6, C(7, C(8, C(9, C(10, C(11, C(12, C(13, C(14, C(15, C(16, C(17, C(18, C(19, 0)))))))))))))))))))) + 0 - (get(o - 1 - n) if 0 < b and n < N(0, b - 1) else 0)
    def sweep(poly: Nat, size: Nat) -> Real:
        n = poly + 3 * J + size - 1 - t
        return -(quotient(rest(n, poly, size), coef(n, 0), Db(0) + Dn(n)) if b == 0 else rest(n, poly, size) / coef(off(0, b) + n, 0))
    def known(odd: Nat, m: Nat) -> Real:
        return source(b, 0, 0, m) * first(0) - (-1) ** odd * sum(source(b, (5 * p + q), 1, m) * carry0(b * J + (5 * p + q)) for p in range(4) for q in range(5))
    def mismatch(n: Nat) -> Real:
        return -(rest(n, o, Npre(0, b)) + sum((corner(b, (5 * p + q), n) * get(mid + J - 1 - (5 * p + q)) if n < (5 * p + q) else 0) for p in range(4) for q in range(5))) / corner(b, n, n)
    def constant(n: Nat) -> Real:
        return settle(0, -(get(mid + J - 1 - n) + sum((response(b * J + (5 * p + q), n - (5 * p + q) - 1) * get(mid + J + (5 * p + q)) if (5 * p + q) < n else 0) for p in range(4) for q in range(5))) / gamma)
    def total(odd: Nat, m: Nat) -> Real:
        return sum(source(b, (5 * p + q), 0, m) * (first(0) if (5 * p + q) == 0 else get(mid + J + (5 * p + q) - 1)) - (-1) ** odd * source(b, (5 * p + q), 1, m) * get(mid + 2 * J + (5 * p + q)) for p in range(4) for q in range(5))
    return (known((t - o) // J, (t - o) % J) if t < o + 2 * J else sweep(o, Npre(0, b)) if t < mid
        else mismatch(mid + J - 1 - t) if t < mid + J else constant(t - mid - J) if t < mid + 2 * J
        else settle(b, gamma * get(t - J) + carry0(b * J + (t - mid - 2 * J))) if t < mid + 3 * J
        else total((t - mid - 3 * J) // J, (t - mid) % J) if t < mid + 5 * J else sweep(mid + 3 * J, N(0, b)))

@table(solved(0) * J, 2)
def A0(j: Nat, odd: Nat) -> Real:
    i = j + odd - 1
    return nearest(beta if j + odd == 0 else Y0(off(1, i // J) + Npre(0, i // J) + (3 + odd) * J + i % J), 8040)

@table(off(2, NB))
def F0(t: Nat) -> Real:
    b = band(2, t)
    n = t - off(2, b)
    return angle(Y0(off(1, b + 1) - 1 - n), Db(min(b + 1, NB - 1)) + Dn(n + J))

@table(solved(0), 2, J)
def C0(b: Nat, odd: Nat, m: Nat) -> Real:
    return sum(source(b, s, 0, m) * A0(b * J + s, 0) - (-1) ** odd * source(b, s, 1, m) * A0(b * J + s, 1) for s in range(J)) - Y0(off(1, b) + Npre(0, b) + (5 + odd) * J + m)

@table(off(2, NB))
def R0(t: Nat) -> Real:
    b = band(2, t)
    n = t - off(2, b)
    row = off(0, b) + n
    x = real(n)
    def C(m: Nat, y: Real) -> Real:
        return C0(b, n % 2, m) + x * y
    count = min(2 * J + 1, N(0, b) + J - n)
    def left(o: Nat) -> Real:
        return sum(coef(row, i) * Y0(off(1, b + 1) - 1 - (n + i - J)) for i in range(count)) + sum(Y0(o + Npre(0, b) + (5 + n % 2) * J + m) * x ** m for m in range(J)) + 0 - (Y0(o - 1 - n) if 0 < b else 0)
    moved = sum(coef(row, i) * F0(t - n + (n + i - J)) for i in range(count)) - (F0(off(2, b - 1) + n) if 0 < b and n < N(0, b - 1) else 0)
    return nearest(C(0, C(1, C(2, C(3, C(4, C(5, C(6, C(7, C(8, C(9, C(10, C(11, C(12, C(13, C(14, C(15, C(16, C(17, C(18, C(19, 0)))))))))))))))))))) - moved * overPi + (left(off(1, b)) if b == 0 or n < J else 0), Db(b) + Dn(n))

def earlier1(l: Nat, j: Nat, odd: Nat) -> Real:
    return (A0(j, odd) if j < solved(0) * J else 0)

@table(solved(1) * J)
def carry1(j: Nat) -> Real:
    return settle(j // J, beta ** 1 * sum(sum(limb(c - 10 * l) * 2 * earlier1(l, j + 1, 0) - (base * earlier1(l, j, 1) if c == 10 * l else 0) if 10 * l <= c and c < 10 * l + limbs else 0 for l in range(1)) / base ** (c + 1) for c in range(22)))

# Left out here: 35 repetitive lines, which define Y1.

@table(solved(1) * J, 2)
def A1(j: Nat, odd: Nat) -> Real:
    i = j + odd - 1
    return nearest(real(0) if j + odd == 0 else Y1(off(3, i // J) + Npre(1, i // J) + (3 + odd) * J + i % J), 8040)

@table(off(4, NB))
def F1(t: Nat) -> Real:
    b = band(4, t)
    n = t - off(4, b)
    return angle(Y1(off(3, b + 1) - 1 - n), Db(min(b + 1, NB - 1)) + Dn(n + J))

@table(solved(1), 2, J)
def C1(b: Nat, odd: Nat, m: Nat) -> Real:
    return sum(source(b, s, 0, m) * A1(b * J + s, 0) - (-1) ** odd * source(b, s, 1, m) * A1(b * J + s, 1) for s in range(J)) - Y1(off(3, b) + Npre(1, b) + (5 + odd) * J + m)

@table(off(4, NB))
def R1(t: Nat) -> Real:
    b = band(4, t)
    n = t - off(4, b)
    row = off(0, b) + n
    x = real(n)
    def C(m: Nat, y: Real) -> Real:
        return C1(b, n % 2, m) + x * y
    count = min(2 * J + 1, N(1, b) + J - n)
    def left(o: Nat) -> Real:
        return sum(coef(row, i) * Y1(off(3, b + 1) - 1 - (n + i - J)) for i in range(count)) + sum(Y1(o + Npre(1, b) + (5 + n % 2) * J + m) * x ** m for m in range(J)) + (beta * R0(off(2, b) + n) if b < solved(0) and n < N(0, b) + J else 0) - (Y1(o - 1 - n) if 0 < b else 0)
    moved = sum(coef(row, i) * F1(t - n + (n + i - J)) for i in range(count)) - (F1(off(4, b - 1) + n) if 0 < b and n < N(1, b - 1) else 0)
    return nearest(C(0, C(1, C(2, C(3, C(4, C(5, C(6, C(7, C(8, C(9, C(10, C(11, C(12, C(13, C(14, C(15, C(16, C(17, C(18, C(19, 0)))))))))))))))))))) - moved * overPi + (left(off(3, b)) if b == 0 or n < J else 0), Db(b) + Dn(n))

def earlier2(l: Nat, j: Nat, odd: Nat) -> Real:
    return earlier1(l, j, odd) if l < 1 else (A1(j, odd) if j < solved(1) * J else 0)

# Left out here: 825 repetitive lines, which define carry2, Y2, A2, F2, C2, R2, earlier3, carry3, Y3, A3, F3, C3 and more.

# ---- Checking the certificate. ----
def rawY(l: Nat, t: Nat) -> Real:
    return (((Y0(t) if l < 1 else (Y1(t) if l < 2 else Y2(t))) if l < 3 else ((Y3(t) if l < 4 else Y4(t)) if l < 5 else (Y5(t) if l < 6 else Y6(t)))) if l < 7 else ((Y7(t) if l < 8 else (Y8(t) if l < 9 else Y9(t))) if l < 10 else ((Y10(t) if l < 11 else Y11(t)) if l < 12 else (Y12(t) if l < 13 else Y13(t)))))

def rawF(l: Nat, t: Nat) -> Real:
    return (((F0(t) if l < 1 else (F1(t) if l < 2 else F2(t))) if l < 3 else ((F3(t) if l < 4 else F4(t)) if l < 5 else (F5(t) if l < 6 else F6(t)))) if l < 7 else ((F7(t) if l < 8 else (F8(t) if l < 9 else F9(t))) if l < 10 else ((F10(t) if l < 11 else F11(t)) if l < 12 else (F12(t) if l < 13 else 0))))

def rawR(l: Nat, t: Nat) -> Real:
    return (((R0(t) if l < 1 else (R1(t) if l < 2 else R2(t))) if l < 3 else ((R3(t) if l < 4 else R4(t)) if l < 5 else (R5(t) if l < 6 else R6(t)))) if l < 7 else ((R7(t) if l < 8 else (R8(t) if l < 9 else R9(t))) if l < 10 else ((R10(t) if l < 11 else R11(t)) if l < 12 else (R12(t) if l < 13 else 0))))

def rawA(l: Nat, j: Nat, odd: Nat) -> Real:
    return (((A0(j, odd) if l < 1 else (A1(j, odd) if l < 2 else A2(j, odd))) if l < 3 else ((A3(j, odd) if l < 4 else A4(j, odd)) if l < 5 else (A5(j, odd) if l < 6 else A6(j, odd)))) if l < 7 else ((A7(j, odd) if l < 8 else (A8(j, odd) if l < 9 else A9(j, odd))) if l < 10 else ((A10(j, odd) if l < 11 else A11(j, odd)) if l < 12 else (A12(j, odd) if l < 13 else A13(j, odd)))))

# Digit l, in base beta, of entry n of the row above band b is Y(l, b, n) - F(l, b, n) / pi.
def Y(l: Nat, b: Nat, n: Nat) -> Real:
    return rawY(l, off(2 * l + 1, b) - 1 - n) if 0 < b and b <= solved(l) and n < N(l, b - 1) else 0

def F(l: Nat, b: Nat, n: Nat) -> Real:
    return rawF(l, off(2 * l + 2, b - 1) + n) if 0 < b and b <= solved(l) and n < N(l, b - 1) else 0

def X(l: Nat, b: Nat, n: Nat) -> Real:
    return Y(l, b, n) - F(l, b, n) * invPi

# The residual that is carried into digit l.
def R(l: Nat, b: Nat, n: Nat) -> Real:
    return rawR(l - 1, off(2 * l, b) + n) if 0 < l and l < NP and b < solved(l - 1) and n < N(l - 1, b) + J else 0

def A(l: Nat, j: Nat, odd: Nat) -> Real:
    return rawA(l, j, odd) if j < solved(l) * J else 0

@table(NP, NB, 2, J + 1)
def sources(l: Nat, b: Nat, odd: Nat, m: Nat) -> Real:
    return sum(source(b, s, 0, m) * A(l, b * J + s, 0) - (-1) ** odd * source(b, s, 1, m) * A(l, b * J + s, 1) for s in range(J))

def defect(l: Nat, b: Nat, n: Nat) -> Real:
    return (sum(coef(off(0, b) + n, i) * Y(l, b + 1, n + i - J) for i in range(2 * J + 1))
        - sum(coef(off(0, b) + n, i) * F(l, b + 1, n + i - J) for i in range(2 * J + 1)) * invPi
        + sum(sources(l, b, n % 2, m) * real(n) ** m for m in range(J + 1))
        - (X(l, b, n) + R(l + 1, b, n) - beta * R(l, b, n)))

@table(NP, NB, 2, J + 1)
def change(l: Nat, b: Nat, odd: Nat, m: Nat) -> Real:
    return sources(l, b, odd, m) - (rawY(l, off(2 * l + 1, b) + 2 * J + Npre(l, b) + 3 * J + odd * J + m) if b < solved(l) and m < J else 0)

# The same as defect. Most entries of Y solve the recurrence by their definition, so that only the rounding is left.
def residual(l: Nat, b: Nat, n: Nat) -> Real:
    return (sum(change(l, b, n % 2, m) * real(n) ** m for m in range(J + 1)) - R(l + 1, b, n)
        - (sum(coef(off(0, b) + n, i) * F(l, b + 1, n + i - J) for i in range(2 * J + 1)) - F(l, b, n)) * invPi
        if 0 < b and b < solved(l) and J <= n and off(2 * l + 1, b + 1) == off(2 * l + 1, b) + Npre(l, b) + 7 * J + N(l, b)
            and band(2 * l + 1, off(2 * l + 1, b + 1) - 1 - (n - J)) == b and coef(off(0, b) + n, 0) != 0
        else defect(l, b, n))

@table(NP, NB)
def tol(l: Nat, b: Nat) -> Real:
    return E * beta ** (l + 1) / gamma ** (b * J)

# gamma A(j + 1) - A'(j), summed from the leading digits down, so that they cancel exactly.
def link(j: Nat) -> Real:
    return sum(sum((limb(c - 10 * l) * 2 * A(l, j + 1, 0) if 10 * l <= c and c < 10 * l + limbs else 0)
        - (base * A(l, j, 1) if c == 10 * l else 0) for l in range(NP)) / base ** (c + 1) for c in range(10 * NP + limbs)) / beta

assert beta == base ** 10 and 0 < H and 0 < HR and 0 < E and 1 <= g and g <= 2 and sum(A(l, 0, 0) / beta ** (l + 1) for l in range(NP)) == 1
assert all(solved(l) < NB and solved(l - 1) <= solved(l) for l in range(NP))
assert all(abs(A(l, j, odd)) <= H for j in range(NB * J) for l in range(NP) for odd in range(2))
assert all(gamma ** j * abs(link(j)) <= E for j in range(NB * J))
assert all(solved(l) < b or (N(l, b) + 3 * J + 2 <= Nmax
    and H * real((N(l, b) + 3 * J) * (2 * (b * J + J) + 2) ** 2 + 4) ** J + (H + HR + beta * HR) <= tol(l, b) * real(2 * (b * J) + 3) ** (N(l, b) + J)
    and all(band(0, off(0, b) + n) == b and (b == solved(l) or band(2 * l + 2, off(2 * l + 2, b) + n) == b)
        and abs(X(l, b + 1, n)) <= H and abs(R(l + 1, b, n)) <= HR
        and abs(residual(l, b, n)) < (1 if l + 1 < NP else tol(l, b) * real(2 * (b * J) + 3) ** n)
        for n in range(N(l, b) + J))) for b in range(NB) for l in range(NP))

slope = g * (2 * exp(g) * E * (NP * NB * (Nmax + 2 * J) + NB * J))

# ---- The hypothesis of the weighted Sobolev inequality. See the structure Grid in Solution.lean. ----
cells = 8083
rate = real(1)
crude = g * exp(g)
def gR(i: Nat) -> Real: ...
def gU(i: Nat) -> Real: ...
def gP(i: Nat) -> Real: ...
def ge(i: Nat) -> Real: ...
def gf(i: Nat) -> Real: ...
def gmass(i: Nat) -> Real: ...
def gZ() -> Real: ...

# Far out, the data has minus the mass outside the radius, to keep its relative accuracy.
def gM(i: Nat) -> Real:
    return gmass(i) if 0 < gmass(i) else gZ() + gmass(i)

@table(cells + 1)
def gexp(i: Nat) -> Real:
    return exp(-gR(i))

@table(cells + 1)
def gwell(i: Nat) -> Real:
    return exp(-(rate * gR(i)))

@table(cells)
def gV(i: Nat) -> Real:
    return g * (gexp(i) * cos(wave * gR(i)) / gR(i))

def gwid(i: Nat) -> Real:
    return ge(i) + (gR(i + 1) - gR(i)) * (abs(gP(i)) + gf(i) + (gR(i + 1) - gR(i)) * (crude * gexp(i)))

def gdV(i: Nat) -> Real:
    return g * ((gR(i + 1) - gR(i)) * (gexp(i) / gR(i) * (1 + abs(wave) + 1 / gR(i))))

def grad(i: Nat) -> Real:
    return (abs(gV(i)) + gdV(i)) * gwid(i) + gdV(i) * abs(gU(i)) + 1 / 100000000

def gprofile(inside: Real, outside: Real) -> Real:
    t = 1 / 2 - sin(arcsin(1 - 2 * (inside / (inside + outside))) / 3)
    return 18 * (inside + outside) ** 2 * (t * (1 - t)) ** 3

gd = 1 / 100000000 + gR(0) * crude
gt = ge(cells) + crude * gexp(cells)
assert (0 < g and 1 <= rate and 0 < gR(0) and gd <= 1 / 2 and abs(gU(0) - gR(0)) + gR(0) * gd <= ge(0) and abs(gP(0) - 1) + gd <= gf(0)
    and g * (1 + gd) ** 2 * gR(0) ** 2 / 2 <= gM(0) and 3 / 2 * g * (1 + gd) ** 6 * gZ() <= gwell(0) ** 2 * (1 - gd) ** 8)
assert all(gR(i) < gR(i + 1)
    and abs(gP(i + 1) - gP(i) + (gR(i + 1) - gR(i)) * (gV(i) * gU(i))) + gf(i) + (gR(i + 1) - gR(i)) * grad(i) <= gf(i + 1)
    and abs(gU(i + 1) - gU(i) - (gR(i + 1) - gR(i)) * gP(i)) + ge(i)
        + (gR(i + 1) - gR(i)) * (gf(i) + (gR(i + 1) - gR(i)) * (abs(gV(i) * gU(i)) + grad(i))) <= ge(i + 1)
    and gM(i) + (gR(i + 1) - gR(i)) * (g * gwell(i) / gR(i) * (gU(i) + gwid(i)) ** 2) <= gM(i + 1)
    and min(gR(i + 1), 1) / 100 <= gU(i) - gwid(i)
    and gprofile(gM(i + 1), gZ() - gM(i)) <= g * gwell(i + 1) / gR(i + 1) * (gU(i) - gwid(i)) ** 4 for i in range(cells))
assert (1 / 100 <= gU(cells) - gt and gM(cells) + g * gwell(cells) / gR(cells) * (gU(cells) + gt) ** 2 <= gZ()
    and 12 * (g * gwell(cells) / gR(cells)) * (gU(cells) + gt) ** 6 * gZ() <= (gU(cells) - gt) ** 8)

# ---- The critical screening length is within gap of g / 2. ----
gap = 1 / real(2) ** 103862
assert 1 <= g and 0 < show(slope) and g * slope <= 1 / 100000000 and 400 * g * (g * slope) <= gap and 20000 * (g * slope * crude) * (g / 2 + gap) < show(gap)
```

The certificate's arrays, by value or by size: solved = [22, 39, 55, 71, 86, 101, 115, 130, 144, 158, 172, 186, 200, 212]; N: 14 × 213; Npre: 14 × 213; off: 29 × 513; Db: 213; Dn: 66076; tword: 1558889; tstart: 19 × 1354; tsign: 19 × 1353; tcount = [869, 955, 1012, 1057, 1093, 1124, 1151, 1176, 1198, 1218, 1237, 1254, 1270, 1285, 1300, 1313, 1326, 1340, 1353]; gR: 8084; gU: 8084; gP: 8084; ge: 8084; gf: 8084; gmass: 8084; gZ = 0.31492716625669825.

The calls to `show` printed:

```text
[8.350932766289110796821215e-31272 +/- 4.31e-31297]
[2.646003093440053367660692e-31266 +/- 1.51e-31291]
```

## Proof

Comments that start with `-->` or `/->` are Lean's own output: what is new in the first goal and its hypotheses before the next tactic, apart from very long entries. In them, … is a subterm that hasn't changed since that goal or hypothesis was last shown.

```lean
/-! ## Calculus lemmas, and the reduction of the three-dimensional problem to rays -/
noncomputable section
namespace GMGT
open Set Real

/-- The potential, with lengths in units of `D`, is `-v r / r`. The coupling is `g = 2 D`. -/
def v (r : ℝ) : ℝ := exp (-r) * cos (wavenumber * r)

@[fun_prop] lemma v_cont : Continuous v := by unfold v; /-> ⊢ Continuous fun r => rexp (-r) * cos (wavenumber * r) -/ fun_prop

lemma v_abs (r : ℝ) : |v r| ≤ exp (-r) := by
  rw [v, abs_mul, abs_of_pos (exp_pos _)]
  --> ⊢ rexp (-r) * |cos (wavenumber * r)| ≤ rexp (-r)
  exact mul_le_of_le_one_right (exp_pos _).le (abs_cos_le_one _)

lemma d_exp (r : ℝ) : HasDerivAt (fun r => exp (-r)) (-exp (-r)) r := by
  simpa using (hasDerivAt_neg r).exp

lemma d_prim {f : ℝ → ℝ} (hf : Continuous f) (r : ℝ) :
    HasDerivAt (fun r => ∫ s in (0:ℝ)..r, f s) (f r) r :=
  (hf.integral_hasStrictDerivAt 0 r).hasDerivAt

lemma cont_of_d {f f' : ℝ → ℝ} (h : ∀ r, HasDerivAt f (f' r) r) : Continuous f :=
  continuous_iff_continuousAt.2 fun r => (h r).continuousAt

lemma mono_of_d {f : ℝ → ℝ} {a b : ℝ} (hab : a ≤ b) (hc : ContinuousOn f (Icc a b))
    (h : ∀ r, a < r → r < b → ∃ d, HasDerivAt f d r ∧ 0 ≤ d) : f a ≤ f b := by
  choose! d hd using h
  --> d : ℝ → ℝ;  hd : ∀ (r : ℝ), a < r → r < b → HasDerivAt f (d r) r ∧ 0 ≤ d r
  refine monotoneOn_of_hasDerivWithinAt_nonneg (f' := d) (convex_Icc a b) hc ?_ ?_
    ⟨le_rfl, hab⟩ ⟨hab, le_rfl⟩ hab <;> rw [interior_Icc] <;> intro r hr
  --> r : ℝ;  hr : r ∈ Ioo a b  ⊢ HasDerivWithinAt f (d r) (Ioo a b) r
  exacts [(hd r hr.1 hr.2).1.hasDerivWithinAt, (hd r hr.1 hr.2).2]

lemma cmp {f f' B B' : ℝ → ℝ} {a b : ℝ} (ha : 0 ≤ a) (hab : a ≤ b) (hc : Continuous f)
    (hf : ∀ r, 0 < r → HasDerivAt f (f' r) r) (hB : ∀ r, HasDerivAt B (B' r) r)
    (h : ∀ r, a < r → r < b → |f' r| ≤ B' r) : |f b - f a| ≤ B b - B a := by
  have cB := cont_of_d hB
  --> cB : Continuous B
  have h1 := mono_of_d (f := fun r => B r - f r) hab (by fun_prop) fun r h1 h2 =>
    ⟨_, (hB r).sub (hf r (by linarith)), by linarith [abs_le.1 (h r h1 h2)]⟩
  --> h1 : B a - f a ≤ B b - f b
  have h2 := mono_of_d (f := fun r => B r + f r) hab (by fun_prop) fun r h1 h2 =>
    ⟨_, (hB r).add (hf r (by linarith)), by linarith [abs_le.1 (h r h1 h2)]⟩
  --> h2 : B a + f a ≤ B b + f b
  rw [abs_le]; /-> ⊢ -(B b - B a) ≤ f b - f a ∧ f b - f a ≤ B b - B a -/ constructor <;> linarith

lemma cmp_lin {f f' : ℝ → ℝ} {a b : ℝ} (c C : ℝ) (ha : 0 ≤ a) (hab : a ≤ b) (hc : Continuous f)
    (hf : ∀ r, 0 < r → HasDerivAt f (f' r) r)
    (h : ∀ r, a < r → r < b → |f' r - c| ≤ C) : |f b - f a - (b - a) * c| ≤ (b - a) * C := by
  have := cmp (f := fun r => f r - r * c) (f' := fun r => f' r - c) ha hab (by fun_prop)
    (fun r hr => (hf r hr).sub (hasDerivAt_mul_const c)) (fun r => hasDerivAt_mul_const (x := r) C) h
  --> this : |f b - b * c - (f a - a * c)| ≤ b * C - a * C
  rw [abs_le] at *; /-> this : -(b * C - a * C) ≤ f b - b * c - (f a - a * c) ∧ f b - b * c - (f a - a * c) ≤ b * C - a * C  ⊢ -((b - a) * C) ≤ f b - f a - (b - a) * c ∧ f b - f a - (b - a) * c ≤ (b - a) * C -/ constructor <;> linarith

lemma cmp_exp {f f' : ℝ → ℝ} {a b : ℝ} (C : ℝ) (hC : 0 ≤ C) (ha : 0 ≤ a) (hab : a ≤ b)
    (hc : Continuous f) (hf : ∀ r, 0 < r → HasDerivAt f (f' r) r)
    (h : ∀ r, a < r → r < b → |f' r| ≤ C * exp (-r)) : |f b - f a| ≤ C * exp (-a) := by
  have := cmp ha hab hc hf (fun r => (d_exp r).const_mul (-C)) (by simpa using h)
  --> this : |f b - f a| ≤ -C * rexp (-b) - -C * rexp (-a)
  nlinarith [exp_pos (-b)]

/-- A continuously differentiable function on a ray, which vanishes beyond `b`. -/
structure Test (f f' : ℝ → ℝ) (b : ℝ) : Prop where
  d : ∀ r, HasDerivAt f (f' r) r
  c : Continuous f'
  pos : 0 < b
  z : ∀ r, b ≤ r → f r = 0

def Radial (g : ℝ) : Prop := ∀ f f' b, Test f f' b →
  g * ∫ r in (0:ℝ)..b, r * v r * f r ^ 2 ≤ ∫ r in (0:ℝ)..b, r ^ 2 * f' r ^ 2

lemma Test.z' {f f' b} (T : Test f f' b) {r : ℝ} (hr : b < r) : f' r = 0 :=
  (T.d r).unique <| (hasDerivAt_const r (0:ℝ)).congr_of_eventuallyEq <|
    (eventually_gt_nhds hr).mono fun s hs => T.z s hs.le

lemma int_Ioi {F : ℝ → ℝ} {b : ℝ} (hb : 0 < b) (h : ∀ r, b < r → F r = 0) :
    ∫ r in Ioi 0, F r = ∫ r in (0:ℝ)..b, F r := by
  rw [intervalIntegral.integral_of_le hb.le]
  --> ⊢ ∫ (r : ℝ) in Ioi 0, F r = ∫ (x : ℝ) in Ioc 0 b, F x ∂volume
  refine setIntegral_eq_of_subset_of_forall_sdiff_eq_zero measurableSet_Ioi Ioc_subset_Ioi_self ?_
  --> ⊢ ∀ x ∈ Ioi 0 \ Ioc 0 b, F x = 0
  rintro r ⟨h1, h2⟩
  --> r : ℝ;  h1 : r ∈ Ioi 0;  h2 : r ∉ Ioc 0 b  ⊢ F r = 0
  exact h r (not_le.1 fun h => h2 ⟨h1, h⟩)

lemma int_scale (F : ℝ → ℝ) {D : ℝ} (hD : 0 < D) :
    0 ≤ ∫ r in Ioi 0, F r ↔ 0 ≤ ∫ r in Ioi 0, 2 * F (D * r) := by
  rw [integral_const_mul, integral_comp_mul_left_Ioi F 0 hD, mul_zero, smul_eq_mul, ← mul_assoc,
    mul_nonneg_iff_of_pos_left (by positivity)]

lemma polar_nonneg (F : Space → ℝ)
    (h : ∀ ω : Space, ‖ω‖ = 1 → 0 ≤ ∫ r in Ioi (0:ℝ), r ^ 2 * F (r • ω)) : 0 ≤ ∫ x, F x := …  -- left out, as it's proved elsewhere

lemma dir_le (ψ : Space → ℝ) (x ω : Space) (hω : ‖ω‖ = 1) : fderiv ℝ ψ x ω ^ 2 ≤ gradSq ψ x := by
  have h1 : ω = ∑ k, ω k • EuclideanSpace.single k (1:ℝ) := by
    simpa using ((EuclideanSpace.basisFun (Fin 3) ℝ).sum_repr ω).symm
  have h2 : ∑ k, ω k ^ 2 = 1 := by rw [← EuclideanSpace.real_norm_sq_eq, hω, one_pow]
  have := Finset.sum_mul_sq_le_sq_mul_sq Finset.univ (fun k => ω k)
    fun k => fderiv ℝ ψ x (EuclideanSpace.single k 1)
  --> this : (∑ i, ω.ofLp i * (fderiv ℝ ψ x) (EuclideanSpace.single i 1)) ^ 2 ≤ (∑ i, ω.ofLp i ^ 2) * ∑ i, (fderiv ℝ ψ x) (EuclideanSpace.single i 1) ^ 2
  rw [h2, one_mul] at this
  --> this : (∑ i, ω.ofLp i * (fderiv ℝ ψ x) (EuclideanSpace.single i 1)) ^ 2 ≤ ∑ i, (fderiv ℝ ψ x) (EuclideanSpace.single i 1) ^ 2
  rw [h1, map_sum]
  --> ⊢ (∑ x_1, (fderiv ℝ ψ x) (ω.ofLp x_1 • EuclideanSpace.single x_1 1)) ^ 2 ≤ gradSq ψ x
  simpa only [map_smul, smul_eq_mul, gradSq] using this

lemma potential_eq (D : ℝ) (x : Space) : potential D x = -v (‖x‖ / D) / ‖x‖ := by
  simp [potential, v, neg_div, mul_div_assoc]

theorem claim_of_radial {g lo : ℝ} (h : Radial g) (hlo : 2 * lo ≤ g) : Claim lo := by
  intro D hD hDlo ψ hψ hc
  --> D : ℝ;  hD : 0 < D;  hDlo : D < lo;  ψ : Space → ℝ;  hψ : ContDiff ℝ (↑⊤) ψ;  hc : HasCompactSupport ψ
  --> ⊢ 0 * ∫ (x : Space), ψ x ^ 2 ≤ ∫ (x : Space), gradSq ψ x / 2 + potential D x * ψ x ^ 2
  rw [zero_mul]
  --> ⊢ 0 ≤ ∫ (x : Space), gradSq ψ x / 2 + potential D x * ψ x ^ 2
  refine polar_nonneg _ fun ω hω => ?_
  --> ω : Space;  hω : ‖ω‖ = 1
  --> ⊢ 0 ≤ ∫ (r : ℝ) in Ioi 0, r ^ 2 * (gradSq ψ (r • ω) / 2 + potential D (r • ω) * ψ (r • ω) ^ 2)
  obtain ⟨R, hR, hs⟩ := hc.isCompact.isBounded.subset_ball_lt 0 0
  --> R : ℝ;  hR : 0 < R;  hs : tsupport ψ ⊆ Metric.ball 0 R
  have hn : ∀ r, 0 < r → ‖(D * r) • ω‖ = D * r := fun r hr => by
    --> r : ℝ;  hr : 0 < r  ⊢ ‖(D * r) • ω‖ = D * r
    rw [norm_smul, hω, mul_one, norm_of_nonneg (by positivity)]
  have hb : 0 < R / D := by positivity
  have hout : ∀ r, R / D ≤ r → (D * r) • ω ∉ tsupport ψ := fun r hr hm => by
    --> r : ℝ;  hr : R / D ≤ r;  hm : (D * r) • ω ∈ tsupport ψ  ⊢ False
    have := mem_ball_zero_iff.1 (hs hm)
    --> this : ‖(D * r) • ω‖ < R
    rw [hn r (hb.trans_le hr)] at this
    --> this : D * r < R
    rw [div_le_iff₀ hD] at hr; /-> hr : R ≤ r * D -/ linarith
  have c0 := hψ.continuous
  --> c0 : Continuous ψ
  have c1 := hψ.continuous_fderiv (by simp)
  --> c1 : Continuous (fderiv ℝ ψ)
  have c2 : Continuous (gradSq ψ) := by unfold gradSq; /-> ⊢ Continuous fun x => ∑ k, (fderiv ℝ ψ x) (EuclideanSpace.single k 1) ^ 2 -/ fun_prop
  have T : Test (fun r => ψ ((D * r) • ω)) (fun r => D * fderiv ℝ ψ ((D * r) • ω) ω) (R / D) := by
    refine ⟨fun r => ?_, by fun_prop, hb, fun r hr => image_eq_zero_of_notMem_tsupport (hout r hr)⟩
    --> r : ℝ  ⊢ HasDerivAt (fun r => ψ ((D * r) • ω)) (D * (fderiv ℝ ψ ((D * r) • ω)) ω) r
    have := (hψ.differentiable (by simp) _).hasFDerivAt.comp_hasDerivAt r
      (((hasDerivAt_id' r).const_mul D).smul_const ω)
    --> this : HasDerivAt (ψ ∘ fun y => (D * y) • ω) ((fderiv ℝ ψ ((D * r) • ω)) ((D * 1) • ω)) r
    exact this.congr_deriv (by simp)
  have H := h _ _ _ T
  --> H : g * ∫ (r : ℝ) in 0..R / D, r * v r * ψ ((D * r) • ω) ^ 2 ≤ ∫ (r : ℝ) in 0..R / D, r ^ 2 * (D * (fderiv ℝ ψ ((D * r) • ω)) ω) ^ 2
  rw [int_scale _ hD, setIntegral_congr_fun measurableSet_Ioi
    (g := fun r => (D * r) ^ 2 * gradSq ψ ((D * r) • ω) - 2 * D * (r * v r * ψ ((D * r) • ω) ^ 2)),
    int_Ioi hb, intervalIntegral.integral_sub (Continuous.intervalIntegrable (by fun_prop) _ _)
      (Continuous.intervalIntegrable (by fun_prop) _ _), intervalIntegral.integral_const_mul]
  --> ⊢ 0 ≤ (∫ (x : ℝ) in 0..R / D, (D * x) ^ 2 * gradSq ψ ((D * x) • ω)) - 2 * D * ∫ (x : ℝ) in 0..R / D, x * v x * ψ ((D * x) • ω) ^ 2
  · have h0 : 0 ≤ ∫ r in (0:ℝ)..R / D, r ^ 2 * (D * fderiv ℝ ψ ((D * r) • ω) ω) ^ 2 :=
      intervalIntegral.integral_nonneg hb.le fun _ _ => by positivity
    have h1 : ∫ r in (0:ℝ)..R / D, r ^ 2 * (D * fderiv ℝ ψ ((D * r) • ω) ω) ^ 2 ≤
        ∫ r in (0:ℝ)..R / D, (D * r) ^ 2 * gradSq ψ ((D * r) • ω) :=
      intervalIntegral.integral_mono_on hb.le (Continuous.intervalIntegrable (by fun_prop) _ _)
        (Continuous.intervalIntegrable (by fun_prop) _ _) fun r _ => by
          --> r : ℝ;  x✝ : r ∈ Icc 0 (R / D)
          --> ⊢ r ^ 2 * (D * (fderiv ℝ ψ ((D * r) • ω)) ω) ^ 2 ≤ (D * r) ^ 2 * gradSq ψ ((D * r) • ω)
          nlinarith [mul_le_mul_of_nonneg_left (dir_le ψ ((D * r) • ω) ω hω) (sq_nonneg (D * r))]
    rcases le_total 0 (∫ r in (0:ℝ)..R / D, r * v r * ψ ((D * r) • ω) ^ 2) with h2 | h2 <;> nlinarith
  --> ⊢ ∀ (r : ℝ), R / D < r → (D * r) ^ 2 * gradSq ψ ((D * r) • ω) - 2 * D * (r * v r * ψ ((D * r) • ω) ^ 2) = 0
  · intro r hr
    --> r : ℝ;  hr : R / D < r
    simp [gradSq, image_eq_zero_of_notMem_tsupport (hout r hr.le),
      fderiv_of_notMem_tsupport ℝ (hout r hr.le)]
  --> ⊢ EqOn (fun r => 2 * ((D * r) ^ 2 * (gradSq ψ ((D * r) • ω) / 2 + potential D ((D * r) • ω) * ψ ((D * r) • ω) ^ 2))) (fun r => (D * r) ^ 2 * gradSq ψ ((D * r) • ω) - 2 * D * (r * v r * ψ ((D * r) • ω) ^ 2)) (Ioi 0)
  · intro r (hr : 0 < r)
    --> r : ℝ;  hr : 0 < r
    --> ⊢ (fun r => 2 * ((D * r) ^ 2 * (gradSq ψ ((D * r) • ω) / 2 + potential D ((D * r) • ω) * ψ ((D * r) • ω) ^ 2))) r = (fun r => (D * r) ^ 2 * gradSq ψ ((D * r) • ω) - 2 * D * (r * v r * ψ ((D * r) • ω) ^ 2)) r
    simp only [potential_eq, hn r hr, mul_div_cancel_left₀ r hD.ne']
    --> ⊢ 2 * ((D * r) ^ 2 * (gradSq ψ ((D * r) • ω) / 2 + -v r / (D * r) * ψ ((D * r) • ω) ^ 2)) = …
    field_simp; /-> ⊢ D * r * gradSq ψ ((D * r) • ω) + -(2 * v r * ψ ((D * r) • ω) ^ 2) = D * r * gradSq ψ ((D * r) • ω) - 2 * v r * ψ ((D * r) • ω) ^ 2 -/ ring

/-- Conversely, the claim applies to a smooth radial function. -/
theorem radial_of_claim {hi g b d : ℝ} {f f' : ℝ → ℝ} (h : Claim hi) (hg : 0 < g) (hhi : g < 2 * hi)
    (T : Test f f' b) (hs : ContDiff ℝ (⊤ : ℕ∞) f) (hd : 0 < d) (h0 : ∀ r, r < d → f r = 0) :
    g * ∫ r in (0:ℝ)..b, r * v r * f r ^ 2 ≤ ∫ r in (0:ℝ)..b, r ^ 2 * f' r ^ 2 := by
  obtain ⟨D, rfl⟩ : ∃ D, g = 2 * D := ⟨g / 2, by ring⟩
  --> ⊢ 2 * D * ∫ (r : ℝ) in 0..b, r * v r * f r ^ 2 ≤ ∫ (r : ℝ) in 0..b, r ^ 2 * f' r ^ 2
  have hD : 0 < D := by linarith
  have c0 := hs.continuous
  --> c0 : Continuous f
  have c1 := T.c
  --> c1 : Continuous f'
  have H := h D hD (by linarith) (fun x => f (‖x‖ / D)) ?_ ?_
  rotate_left
  --> ⊢ ContDiff ℝ ↑⊤ fun x => f (‖x‖ / D)
  · refine contDiff_iff_contDiffAt.2 fun x => ?_
    --> x : Space  ⊢ ContDiffAt ℝ (↑⊤) (fun x => f (‖x‖ / D)) x
    by_cases hx : x = 0
    --> hx : x = 0
    · refine (contDiffAt_const (c := (0:ℝ))).congr_of_eventuallyEq ?_
      --> ⊢ (fun x => f (‖x‖ / D)) =ᶠ[nhds x] fun x => 0
      have : ContinuousAt (fun x : Space => ‖x‖ / D) x := by fun_prop
      exact (this.eventually (eventually_lt_nhds (by simpa [hx] using hd))).mono fun y hy => h0 _ hy
    --> hx : ¬x = 0
    · exact hs.contDiffAt.comp x ((contDiffAt_norm ℝ hx).div_const D)
  --> ⊢ HasCompactSupport fun x => f (‖x‖ / D)
  · refine HasCompactSupport.intro (isCompact_closedBall 0 (b * D)) fun x hx => T.z _ ?_
    --> x : Space;  hx : x ∉ Metric.closedBall 0 (b * D)  ⊢ b ≤ ‖x‖ / D
    rw [le_div_iff₀ hD]; simp at hx; /-> hx : b * D < ‖x‖  ⊢ b * D ≤ ‖x‖ -/ exact hx.le
  --> H : 0 * ∫ (x : Space), f (‖x‖ / D) ^ 2 ≤ ∫ (x : Space), gradSq (fun x => f (‖x‖ / D)) x / 2 + potential D x * f (‖x‖ / D) ^ 2
  have hG : ∀ x : Space, x ≠ 0 → gradSq (fun x => f (‖x‖ / D)) x = (f' (‖x‖ / D) / D) ^ 2 := by
    intro x hx
    --> x : Space;  hx : x ≠ 0
    have hn : ‖x‖ ≠ 0 := norm_ne_zero_iff.2 hx
    have h1 := (hasStrictFDerivAt_norm_sq x).hasFDerivAt.sqrt (by positivity)
    --> h1 : HasFDerivAt (fun y => √(‖y‖ ^ 2)) ((1 / (2 * √(‖x‖ ^ 2))) • 2 • (innerSL ℝ) x) x
    simp only [sqrt_sq (norm_nonneg _)] at h1
    --> h1 : HasFDerivAt (fun y => ‖y‖) ((1 / (2 * ‖x‖)) • 2 • (innerSL ℝ) x) x
    have h2 := ((T.d _).comp ‖x‖ ((hasDerivAt_id' ‖x‖).div_const D)).comp_hasFDerivAt x h1
    --> h2 : HasFDerivAt ((f ∘ fun x => x / D) ∘ Norm.norm) ((f' (‖x‖ / D) * (1 / D)) • (1 / (2 * ‖x‖)) • 2 • (innerSL ℝ) x) x
    have h3 := h2.fderiv
    --> h3 : fderiv ℝ ((f ∘ fun x => x / D) ∘ Norm.norm) x = (f' (‖x‖ / D) * (1 / D)) • (1 / (2 * ‖x‖)) • 2 • (innerSL ℝ) x
    simp only [Function.comp_def] at h3
    --> h3 : fderiv ℝ (fun x => f (‖x‖ / D)) x = (f' (‖x‖ / D) * (1 / D)) • (1 / (2 * ‖x‖)) • 2 • (innerSL ℝ) x
    have h4 : ∀ k, fderiv ℝ (fun x : Space => f (‖x‖ / D)) x (EuclideanSpace.single k 1) ^ 2 =
        (f' (‖x‖ / D) / D / ‖x‖) ^ 2 * x k ^ 2 := fun k => by
      --> k : Fin 3
      --> ⊢ (fderiv ℝ (fun x => f (‖x‖ / D)) x) (EuclideanSpace.single k 1) ^ 2 = (f' (‖x‖ / D) / D / ‖x‖) ^ 2 * x.ofLp k ^ 2
      rw [h3]; simp [EuclideanSpace.inner_single_right]; /-> ⊢ (f' (‖x‖ / D) * D⁻¹ * (‖x‖⁻¹ * 2⁻¹ * (2 * x.ofLp k))) ^ 2 = (f' (‖x‖ / D) / D / ‖x‖) ^ 2 * x.ofLp k ^ 2 -/ ring
    simp only [gradSq, h4, ← Finset.mul_sum, ← EuclideanSpace.real_norm_sq_eq]
    --> ⊢ (f' (‖x‖ / D) / D / ‖x‖) ^ 2 * ‖x‖ ^ 2 = (f' (‖x‖ / D) / D) ^ 2
    field_simp
  let F : ℝ → ℝ := fun r => (f' (r / D) / D) ^ 2 / 2 + -v (r / D) / r * f (r / D) ^ 2
  rw [zero_mul, integral_congr_ae (g := fun x : Space => F ‖x‖)
    (((volume : Measure Space).ae_ne 0).mono fun x hx => by simp only [hG x hx, potential_eq, F]),
    integral_fun_norm_addHaar] at H
  --> H : 0 ≤ Module.finrank ℝ Space • volume.real (Metric.ball 0 1) • ∫ (y : ℝ) in Ioi 0, y ^ (Module.finrank ℝ Space - 1) • F y
  have hv : 0 < (volume : Measure Space).real (Metric.ball 0 1) :=
    ENNReal.toReal_pos (Metric.measure_ball_pos _ _ one_pos).ne' measure_ball_lt_top.ne
  simp only [finrank_euclideanSpace, Fintype.card_fin, smul_eq_mul, nsmul_eq_mul] at H
  --> H : 0 ≤ ↑3 * (volume.real (Metric.ball 0 1) * ∫ (y : ℝ) in Ioi 0, y ^ (3 - 1) * F y)
  rw [← mul_assoc, mul_nonneg_iff_of_pos_left (by positivity), int_scale _ hD,
    setIntegral_congr_fun measurableSet_Ioi
      (g := fun r => r ^ 2 * f' r ^ 2 - 2 * D * (r * v r * f r ^ 2)),
    int_Ioi T.pos, intervalIntegral.integral_sub (Continuous.intervalIntegrable (by fun_prop) _ _)
      (Continuous.intervalIntegrable (by fun_prop) _ _), intervalIntegral.integral_const_mul] at H
  --> H : 0 ≤ (∫ (x : ℝ) in 0..b, x ^ 2 * f' x ^ 2) - 2 * D * ∫ (x : ℝ) in 0..b, x * v x * f x ^ 2
  · linarith
  --> H : 0 ≤ ∫ (x : ℝ) in Ioi 0, x ^ 2 * f' x ^ 2 - 2 * D * (x * v x * f x ^ 2) ∂volume
  --> ⊢ ∀ (r : ℝ), b < r → r ^ 2 * f' r ^ 2 - 2 * D * (r * v r * f r ^ 2) = 0
  · intro r hr; /-> r : ℝ;  hr : b < r -/ simp [T.z r hr.le, T.z' hr]
  --> H : 0 ≤ ∫ (r : ℝ) in Ioi 0, 2 * ((D * r) ^ (3 - 1) * F (D * r))
  --> ⊢ EqOn (fun r => 2 * ((D * r) ^ (3 - 1) * F (D * r))) (fun r => r ^ 2 * f' r ^ 2 - 2 * D * (r * v r * f r ^ 2)) (Ioi 0)
  · intro r (hr : 0 < r)
    --> r : ℝ;  hr : 0 < r
    --> ⊢ (fun r => 2 * ((D * r) ^ (3 - 1) * F (D * r))) r = (fun r => r ^ 2 * f' r ^ 2 - 2 * D * (r * v r * f r ^ 2)) r
    simp only [F, mul_div_cancel_left₀ r hD.ne', Nat.reduceSub]
    --> ⊢ 2 * ((D * r) ^ 2 * ((f' r / D) ^ 2 / 2 + -v r / (D * r) * f r ^ 2)) = …
    field_simp; /-> ⊢ r * f' r ^ 2 + -(2 * D * v r * f r ^ 2) = r * f' r ^ 2 - 2 * D * v r * f r ^ 2 -/ ring

end GMGT
end

/-! ## The weighted Sobolev inequality, Hölder's inequality, and the criterion of Glaser, Martin, Grosse and Thirring -/
noncomputable section
namespace GMGT
open Set Real

/-- The inverse of `t ↦ 3 t² - 2 t³`, which is the mass distribution of the extremal for the power weight. -/
def inv3 (m : ℝ) : ℝ := 1 / 2 - sin (arcsin (1 - 2 * m) / 3)

@[fun_prop] lemma inv3_cont : Continuous inv3 := by unfold inv3; /-> ⊢ Continuous fun m => 1 / 2 - sin (arcsin (1 - 2 * m) / 3) -/ fun_prop

lemma inv3_eq {m : ℝ} (h0 : 0 ≤ m) (h1 : m ≤ 1) : 3 * inv3 m ^ 2 - 2 * inv3 m ^ 3 = m := by
  have := sin_three_mul (arcsin (1 - 2 * m) / 3)
  --> this : sin (3 * (arcsin (1 - 2 * m) / 3)) = 3 * sin (arcsin (1 - 2 * m) / 3) - 4 * sin (arcsin (1 - 2 * m) / 3) ^ 3
  rw [mul_div_cancel₀ _ three_ne_zero, sin_arcsin (by linarith) (by linarith)] at this
  --> this : 1 - 2 * m = 3 * sin (arcsin (1 - 2 * m) / 3) - 4 * sin (arcsin (1 - 2 * m) / 3) ^ 3
  unfold inv3; /-> ⊢ 3 * (1 / 2 - sin (arcsin (1 - 2 * m) / 3)) ^ 2 - 2 * (1 / 2 - sin (arcsin (1 - 2 * m) / 3)) ^ 3 = m -/ linarith

lemma inv3_zero : inv3 0 = 0 := by
  have : π / 2 / 3 = π / 6 := by ring
  simp [inv3, this]

lemma inv3_mem {m : ℝ} (h0 : 0 < m) (h1 : m < 1) : 0 < inv3 m ∧ inv3 m < 1 := by
  have a1 : arcsin (1 - 2 * m) < π / 2 := arcsin_lt_pi_div_two.2 (by linarith)
  have a2 : -(π / 2) < arcsin (1 - 2 * m) := neg_pi_div_two_lt_arcsin.2 (by linarith)
  have b1 : sin (arcsin (1 - 2 * m) / 3) < sin (π / 6) :=
    sin_lt_sin_of_lt_of_le_pi_div_two (by linarith) (by linarith) (by linarith)
  have b2 : sin (-(π / 6)) < sin (arcsin (1 - 2 * m) / 3) :=
    sin_lt_sin_of_lt_of_le_pi_div_two (by linarith) (by linarith) (by linarith)
  rw [sin_neg] at b2
  --> b2 : -sin (π / 6) < sin (arcsin (1 - 2 * m) / 3)
  rw [sin_pi_div_six] at b1 b2
  --> b1 : sin (arcsin (1 - 2 * m) / 3) < 1 / 2;  b2 : -(1 / 2) < sin (arcsin (1 - 2 * m) / 3)
  unfold inv3; /-> ⊢ 0 < 1 / 2 - sin (arcsin (1 - 2 * m) / 3) ∧ 1 / 2 - sin (arcsin (1 - 2 * m) / 3) < 1 -/ constructor <;> linarith

lemma inv3_d {m : ℝ → ℝ} {m' r : ℝ} (hm : HasDerivAt m m' r) (h0 : 0 < m r) (h1 : m r < 1) :
    ∃ t', HasDerivAt (fun r => inv3 (m r)) t' r ∧ 6 * (inv3 (m r) * (1 - inv3 (m r))) * t' = m' := by
  obtain ⟨t', ht⟩ : ∃ t', HasDerivAt (fun r => inv3 (m r)) t' r :=
    ⟨_, (((hasDerivAt_arcsin (x := 1 - 2 * m r) (by linarith) (by linarith)).comp r
      ((hm.const_mul 2).const_sub 1)).div_const 3).sin.const_sub (1 / 2)⟩
  refine ⟨t', ht, ?_⟩
  --> ⊢ 6 * (inv3 (m r) * (1 - inv3 (m r))) * t' = m'
  have := hm.unique <| (((ht.fun_pow 2).const_mul 3).fun_sub ((ht.fun_pow 3).const_mul 2)).congr_of_eventuallyEq <|
    (hm.continuousAt.eventually (Ioo_mem_nhds h0 h1)).mono fun s hs => (inv3_eq hs.1.le hs.2.le).symm
  --> this : m' = 3 * (↑2 * inv3 (m r) ^ (2 - 1) * t') - 2 * (↑3 * inv3 (m r) ^ (3 - 1) * t')
  rw [this]; push_cast; /-> ⊢ 6 * (inv3 (m r) * (1 - inv3 (m r))) * t' = 3 * (2 * inv3 (m r) ^ 1 * t') - 2 * (3 * inv3 (m r) ^ 2 * t') -/ ring

/-- The isoperimetric profile of the power weight's extremal, at a radius with masses `M` inside and `N` outside. -/
def profile (M N : ℝ) : ℝ := 18 * (M + N) ^ 2 * (inv3 (M / (M + N)) * (1 - inv3 (M / (M + N)))) ^ 3

/-- The pointwise inequality behind the Sobolev inequality: two squares, and the comparison of profiles. -/
lemma calibration {t s t' s' Z κ ρ u F F' : ℝ} (ht : 0 < t ∧ t < 1) (hs : 0 < s ∧ s < 1) (hZ : 0 < Z)
    (hκ : 0 < κ) (hρ : 0 < ρ) (h1 : 6 * (t * (1 - t)) * t' = ρ / Z)
    (h2 : 6 * (s * (1 - s)) * s' = ρ * F ^ 4 / (κ ^ 2 * Z))
    (hC : 18 * Z ^ 2 * (t * (1 - t)) ^ 3 ≤ ρ * u ^ 2) :
    3 * Z * (((1 - 2 * t) * t' * (t - s) + t * (1 - t) * (t' - s')) * F ^ 2
      + 2 * (t * (1 - t)) * (t - s) * F * F') + ρ * F ^ 4 / κ ≤ u ^ 2 * F' ^ 2 + ρ * F ^ 2 := by
  obtain ⟨t0, t1⟩ := ht
  --> t0 : 0 < t;  t1 : t < 1
  obtain ⟨s0, s1⟩ := hs
  --> s0 : 0 < s;  s1 : s < 1
  have t2 : 0 < 1 - t := by linarith
  have s2 : 0 < 1 - s := by linarith
  have e1 : t' = ρ / Z / (6 * (t * (1 - t))) := by rw [← h1]; /-> ⊢ t' = 6 * (t * (1 - t)) * t' / (6 * (t * (1 - t))) -/ field_simp
  have e2 : s' = ρ * F ^ 4 / (κ ^ 2 * Z) / (6 * (s * (1 - s))) := by rw [← h2]; /-> ⊢ s' = 6 * (s * (1 - s)) * s' / (6 * (s * (1 - s))) -/ field_simp
  have hC' := sub_nonneg.2 hC
  --> hC' : 0 ≤ ρ * u ^ 2 - 18 * Z ^ 2 * (t * (1 - t)) ^ 3
  have : 0 ≤ (ρ * u ^ 2 - 18 * Z ^ 2 * (t * (1 - t)) ^ 3) * F' ^ 2 / ρ
    + (6 * Z * (t * (1 - t)) ^ 2 * F' - ρ * (t - s) * F) ^ 2 / (2 * ρ * (t * (1 - t)))
    + ρ * F ^ 2 * (s * (1 - s) - t * (1 - t) * F ^ 2 / κ) ^ 2 / (2 * (t * (1 - t)) * (s * (1 - s))) := by
    positivity
  rw [← sub_nonneg]
  --> ⊢ 0 ≤ u ^ 2 * F' ^ 2 + ρ * F ^ 2 - (… + ρ * F ^ 4 / κ)
  refine this.trans_eq ?_
  --> ⊢ (ρ * u ^ 2 - 18 * Z ^ 2 * (t * (1 - t)) ^ 3) * F' ^ 2 / ρ + (6 * Z * (t * (1 - t)) ^ 2 * F' - ρ * (t - s) * F) ^ 2 / (2 * ρ * (t * (1 - t))) + ρ * F ^ 2 * (s * (1 - s) - t * (1 - t) * F ^ 2 / κ) ^ 2 / (2 * (t * (1 - t)) * (s * (1 - s))) = …
  rw [e1, e2]; field_simp; ring

/-- The data of a weight. The weight is `ρ / φ⁴`, and `φ` is to be its extremal. Also `u = r φ`, `p = u'` and `q = u''`. -/
structure Weight (φ p q ρ : ℝ → ℝ) (b Z : ℝ) : Prop where
  cφ : Continuous φ
  cp : Continuous p
  cρ : Continuous ρ
  φpos : ∀ r, 0 < φ r
  ρpos : ∀ r, 0 < r → 0 < ρ r
  du : ∀ r, 0 < r → HasDerivAt (fun r => r * φ r) (p r) r
  dp : ∀ r, 0 < r → HasDerivAt p (q r) r
  mass : ∫ r in (0:ℝ)..b, ρ r ≤ Z
  iso : ∀ r, 0 < r → r < b →
    profile (∫ s in (0:ℝ)..r, ρ s) (Z - ∫ s in (0:ℝ)..r, ρ s) ≤ ρ r * (r * φ r) ^ 2

lemma prim_lt {ρ : ℝ → ℝ} (cρ : Continuous ρ) (h : ∀ r, 0 < r → 0 < ρ r) {a b : ℝ} (ha : 0 ≤ a)
    (hab : a < b) : ∫ r in (0:ℝ)..a, ρ r < ∫ r in (0:ℝ)..b, ρ r := by
  rw [← sub_pos, intervalIntegral.integral_interval_sub_left (cρ.intervalIntegrable _ _)
    (cρ.intervalIntegrable _ _)]
  --> ⊢ 0 < ∫ (x : ℝ) in a..b, ρ x
  exact intervalIntegral.intervalIntegral_pos_of_pos_on (cρ.intervalIntegrable _ _)
    (fun r hr => h r (ha.trans_lt hr.1)) hab

lemma prim_le {ρ : ℝ → ℝ} (cρ : Continuous ρ) (h : ∀ r, 0 < r → 0 ≤ ρ r) {a b : ℝ} (ha : 0 ≤ a)
    (hab : a ≤ b) : ∫ r in (0:ℝ)..a, ρ r ≤ ∫ r in (0:ℝ)..b, ρ r :=
  mono_of_d hab (cont_of_d (d_prim cρ)).continuousOn fun r hr _ => ⟨_, d_prim cρ r, h r (ha.trans_lt hr)⟩

/-- **The weighted Sobolev inequality.** `W` is any part of the potential that is kept with the kinetic energy.
The factor `1 + δ` pays for an extremal that is only approximate. -/
theorem sobolev {φ p q ρ f f' W : ℝ → ℝ} {b Z δ : ℝ} (H : Weight φ p q ρ b Z) (T : Test f f' b)
    (hδ : 0 ≤ δ) (cW : Continuous W)
    (hW : ∀ r, 0 < r → ρ r + r * φ r * q r ≤ (W r + δ / 4) * φ r ^ 2) :
    √Z * √(∫ r in (0:ℝ)..b, ρ r / φ r ^ 4 * f r ^ 4) ≤
      (1 + δ) * (∫ r in (0:ℝ)..b, r ^ 2 * f' r ^ 2) + ∫ r in (0:ℝ)..b, W r * f r ^ 2 := by
  obtain ⟨cφ, cp, cρ, φpos, ρpos, du, dp, mass, iso⟩ := H
  --> cφ : Continuous φ;  cp : Continuous p;  cρ : Continuous ρ;  φpos : ∀ (r : ℝ), 0 < φ r
  --> ρpos : ∀ (r : ℝ), 0 < r → 0 < ρ r;  du : ∀ (r : ℝ), 0 < r → HasDerivAt (fun r => r * φ r) (p r) r
  --> dp : ∀ (r : ℝ), 0 < r → HasDerivAt p (q r) r;  mass : ∫ (r : ℝ) in 0..b, ρ r ≤ Z
  --> iso : ∀ (r : ℝ), 0 < r → r < b → profile (∫ (s : ℝ) in 0..r, ρ s) (Z - ∫ (s : ℝ) in 0..r, ρ s) ≤ ρ r * (r * φ r) ^ 2
  have cf := cont_of_d T.d
  --> cf : Continuous f
  have cf' := T.c
  --> cf' : Continuous f'
  have φ0 := fun r => (φpos r).ne'
  --> φ0 : ∀ (r : ℝ), φ r ≠ 0
  obtain ⟨F, hF⟩ : ∃ F : ℝ → ℝ, F = fun r => f r / φ r := ⟨_, rfl⟩
  have cF : Continuous F := hF ▸ cf.div cφ φ0
  have e4 : ∀ r, ρ r / φ r ^ 4 * f r ^ 4 = ρ r * F r ^ 4 := fun r => by rw [hF]; /-> r : ℝ  ⊢ ρ r / φ r ^ 4 * f r ^ 4 = ρ r * (fun r => f r / φ r) r ^ 4 -/ ring
  simp only [e4]
  --> ⊢ √Z * √(∫ (r : ℝ) in 0..b, ρ r * F r ^ 4) ≤ …
  have cQ : Continuous fun r => ρ r * F r ^ 4 := by fun_prop
  have dQ := d_prim cQ
  --> dQ : ∀ (r : ℝ), HasDerivAt (fun r => ∫ (s : ℝ) in 0..r, ρ s * F s ^ 4) (ρ r * F r ^ 4) r
  have dM := d_prim cρ
  --> dM : ∀ (r : ℝ), HasDerivAt (fun r => ∫ (s : ℝ) in 0..r, ρ s) (ρ r) r
  have dT := d_prim (f := fun r => r ^ 2 * f' r ^ 2) (by fun_prop)
  --> dT : ∀ (r : ℝ), HasDerivAt (fun r => ∫ (s : ℝ) in 0..r, s ^ 2 * f' s ^ 2) (r ^ 2 * f' r ^ 2) r
  have dW := d_prim (f := fun r => W r * f r ^ 2) (by fun_prop)
  --> dW : ∀ (r : ℝ), HasDerivAt (fun r => ∫ (s : ℝ) in 0..r, W s * f s ^ 2) (W r * f r ^ 2) r
  have Qle := @prim_le _ cQ fun r hr => by have := ρpos r hr; /-> r : ℝ;  hr : 0 < r;  this : 0 < ρ r  ⊢ 0 ≤ ρ r * F r ^ 4 -/ positivity
  --> Qle : ∀ {a b : ℝ}, 0 ≤ a → a ≤ b → ∫ (r : ℝ) in 0..a, ρ r * F r ^ 4 ≤ ∫ (r : ℝ) in 0..b, ρ r * F r ^ 4
  have Q0 : ∀ r, 0 < r → 0 ≤ ∫ s in (0:ℝ)..r, ρ s * F s ^ 4 := fun r hr => by simpa using Qle le_rfl hr.le
  have M0 : ∀ r, 0 < r → 0 < ∫ s in (0:ℝ)..r, ρ s := fun r hr => by simpa using prim_lt cρ ρpos le_rfl hr
  have hZ : 0 < Z := (M0 b T.pos).trans_le mass
  have hQ := Q0 b T.pos
  --> hQ : 0 ≤ ∫ (s : ℝ) in 0..b, ρ s * F s ^ 4
  set Q := ∫ r in (0:ℝ)..b, ρ r * F r ^ 4 with eQ
  --> ⊢ √Z * √Q ≤ ((1 + δ) * ∫ (r : ℝ) in 0..b, r ^ 2 * f' r ^ 2) + ∫ (r : ℝ) in 0..b, W r * f r ^ 2
  set E := (1 + δ) * (∫ r in (0:ℝ)..b, r ^ 2 * f' r ^ 2) + ∫ r in (0:ℝ)..b, W r * f r ^ 2 with eE
  --> ⊢ √Z * √Q ≤ E
  have key : ∀ κ, 0 < κ → Q < κ ^ 2 * Z → Q / κ ≤ E := by
    intro κ hκ hlt
    --> κ : ℝ;  hκ : 0 < κ;  hlt : Q < κ ^ 2 * Z
    let t : ℝ → ℝ := fun r => inv3 ((∫ s in (0:ℝ)..r, ρ s) / Z)
    let s : ℝ → ℝ := fun r => inv3 (((κ ^ 2 * Z - Q) / 2 + ∫ s in (0:ℝ)..r, ρ s * F s ^ 4) / (κ ^ 2 * Z))
    have ct : Continuous t := inv3_cont.comp ((cont_of_d dM).div_const _)
    have cs : Continuous s := inv3_cont.comp ((continuous_const.add (cont_of_d dQ)).div_const _)
    have := mono_of_d (f := fun r => (1 + δ) * (∫ r in (0:ℝ)..r, r ^ 2 * f' r ^ 2)
      + (∫ r in (0:ℝ)..r, W r * f r ^ 2) - (∫ r in (0:ℝ)..r, ρ r * F r ^ 4) / κ
      - ((r * φ r * p r + 3 * Z * (t r * (1 - t r) * (t r - s r))) * F r ^ 2 - (1 + δ / 2) * (r * f r ^ 2)))
      T.pos.le (Continuous.continuousOn <| .sub
        (((continuous_const.mul (cont_of_d dT)).add (cont_of_d dW)).sub ((cont_of_d dQ).div_const _))
        (by fun_prop)) ?_
    · have t0 : t 0 = 0 := by simp [t, inv3_zero]
      have Fb : F b = 0 := by simp [hF, T.z b le_rfl]
      simp only [t0, Fb, T.z b le_rfl, intervalIntegral.integral_same, ← eQ, ← eE, zero_div] at this
      --> this : (1 + δ) * 0 + 0 - 0 - ((0 * φ 0 * p 0 + 3 * Z * (0 * (1 - 0) * (0 - s 0))) * F 0 ^ 2 - (1 + δ / 2) * (0 * f 0 ^ 2)) ≤ E - Q / κ - ((b * φ b * p b + 3 * Z * (t b * (1 - t b) * (t b - s b))) * 0 ^ 2 - (1 + δ / 2) * (b * 0 ^ 2))
      linarith
    --> ⊢ ∀ (r : ℝ), 0 < r → r < b → ∃ d, HasDerivAt (fun r => (((1 + δ) * ∫ (r : ℝ) in 0..r, r ^ 2 * f' r ^ 2) + ∫ (r : ℝ) in 0..r, W r * f r ^ 2) - (∫ (r : ℝ) in 0..r, ρ r * F r ^ 4) / κ - ((r * φ r * p r + 3 * Z * (t r * (1 - t r) * (t r - s r))) * F r ^ 2 - (1 + δ / 2) * (r * f r ^ 2))) d r ∧ 0 ≤ d
    intro r hr hrb
    --> r : ℝ;  hr : 0 < r;  hrb : r < b
    have hK : 0 < κ ^ 2 * Z := by positivity
    have m0 := div_pos (M0 r hr) hZ
    --> m0 : 0 < (∫ (s : ℝ) in 0..r, ρ s) / Z
    have m1 := (div_lt_one hZ).2 ((prim_lt cρ ρpos hr.le hrb).trans_le mass)
    --> m1 : (∫ (r : ℝ) in 0..r, ρ r) / Z < 1
    have z0 : 0 < ((κ ^ 2 * Z - Q) / 2 + ∫ s in (0:ℝ)..r, ρ s * F s ^ 4) / (κ ^ 2 * Z) :=
      div_pos (by linarith [Q0 r hr]) hK
    have z1 : ((κ ^ 2 * Z - Q) / 2 + ∫ s in (0:ℝ)..r, ρ s * F s ^ 4) / (κ ^ 2 * Z) < 1 :=
      (div_lt_one hK).2 (by linarith [Qle hr.le hrb.le])
    obtain ⟨t', dt : HasDerivAt t t' r, et⟩ := inv3_d ((dM r).div_const Z) m0 m1
    --> t' : ℝ;  dt : HasDerivAt t t' r
    --> et : 6 * (inv3 ((∫ (s : ℝ) in 0..r, ρ s) / Z) * (1 - inv3 ((∫ (s : ℝ) in 0..r, ρ s) / Z))) * t' = ρ r / Z
    obtain ⟨s', ds : HasDerivAt s s' r, es⟩ :=
      inv3_d (((dQ r).const_add ((κ ^ 2 * Z - Q) / 2)).div_const (κ ^ 2 * Z)) z0 z1
    --> s' : ℝ;  ds : HasDerivAt s s' r
    --> es : 6 * (inv3 (((κ ^ 2 * Z - Q) / 2 + ∫ (s : ℝ) in 0..r, ρ s * F s ^ 4) / (κ ^ 2 * Z)) * (1 - inv3 (((κ ^ 2 * Z - Q) / 2 + ∫ (s : ℝ) in 0..r, ρ s * F s ^ 4) / (κ ^ 2 * Z)))) * s' = ρ r * F r ^ 4 / (κ ^ 2 * Z)
    have dF : HasDerivAt F _ r :=
      (((hasDerivAt_id' r).fun_mul (T.d r)).fun_div (du r hr) (mul_ne_zero hr.ne' (φ0 r))).congr_of_eventuallyEq <|
        (eventually_gt_nhds hr).mono fun x hx => by simp only [hF, mul_div_mul_left _ _ hx.ne']
    --> dF : HasDerivAt F (((1 * f r + r * f' r) * (r * φ r) - r * f r * p r) / (r * φ r) ^ 2) r
    refine ⟨_, ((((dT r).const_mul (1 + δ)).fun_add (dW r)).fun_sub ((dQ r).div_const κ)).fun_sub
      (((((du r hr).fun_mul (dp r hr)).fun_add
        (((dt.fun_mul (dt.const_sub 1)).fun_mul (dt.fun_sub ds)).const_mul (3 * Z))).fun_mul (dF.fun_pow 2)).fun_sub
        (((hasDerivAt_id' r).fun_mul ((T.d r).fun_pow 2)).const_mul (1 + δ / 2))), ?_⟩
    --> ⊢ 0 ≤ (1 + δ) * (r ^ 2 * f' r ^ 2) + W r * f r ^ 2 - ρ r * F r ^ 4 / κ - ((p r * p r + r * φ r * q r + 3 * Z * ((t' * (1 - t r) + t r * -t') * (t r - s r) + t r * (1 - t r) * (t' - s'))) * F r ^ 2 + … * (↑2 * F r ^ (2 - 1) * (((1 * f r + r * f' r) * (r * φ r) - r * f r * p r) / (r * φ r) ^ 2)) - (1 + δ / 2) * (1 * f r ^ 2 + r * (↑2 * f r ^ (2 - 1) * f' r)))
    have hC := iso r hr hrb
    --> hC : profile (∫ (s : ℝ) in 0..r, ρ s) (Z - ∫ (s : ℝ) in 0..r, ρ s) ≤ ρ r * (r * φ r) ^ 2
    rw [profile, add_sub_cancel] at hC
    --> hC : 18 * Z ^ 2 * (inv3 ((∫ (s : ℝ) in 0..r, ρ s) / Z) * (1 - inv3 ((∫ (s : ℝ) in 0..r, ρ s) / Z))) ^ 3 ≤ ρ r * (r * φ r) ^ 2
    generalize eF' : ((1 * f r + r * f' r) * (r * φ r) - r * f r * p r) / (r * φ r) ^ 2 = F'
    --> F' : ℝ;  eF' : ((1 * f r + r * f' r) * (r * φ r) - r * f r * p r) / (r * φ r) ^ 2 = F'
    --> ⊢ 0 ≤ … - (… + … * (↑2 * F r ^ (2 - 1) * F') - …)
    have cal := calibration (t := t r) (s := s r) (F' := F') (inv3_mem m0 m1) (inv3_mem z0 z1) hZ hκ
      (ρpos r hr) et es hC
    --> cal : 3 * Z * (((1 - 2 * t r) * t' * (t r - s r) + t r * (1 - t r) * (t' - s')) * F r ^ 2 + 2 * (t r * (1 - t r)) * (t r - s r) * F r * F') + ρ r * F r ^ 4 / κ ≤ (r * φ r) ^ 2 * F' ^ 2 + ρ r * F r ^ 2
    have φr := φ0 r
    --> φr : φ r ≠ 0
    have ef : f r = φ r * F r := by rw [hF]; /-> ⊢ f r = φ r * (fun r => f r / φ r) r -/ field_simp
    have ef' : r * f' r = r * φ r * F' + (p r - φ r) * F r := by rw [← eF', ef]; field_simp; /-> ⊢ r * f' r = φ r * F r + r * f' r - F r * p r + F r * (p r - φ r) -/ ring
    have h1 := mul_le_mul_of_nonneg_right (hW r hr) (sq_nonneg (F r))
    --> h1 : (ρ r + r * φ r * q r) * F r ^ 2 ≤ (W r + δ / 4) * φ r ^ 2 * F r ^ 2
    have h2 := mul_nonneg hδ (sq_nonneg (r * f' r + f r / 2))
    --> h2 : 0 ≤ δ * (r * f' r + f r / 2) ^ 2
    have h3 : (r * f' r + f r) ^ 2 = (r * φ r * F' + p r * F r) ^ 2 := by rw [ef', ef]; /-> ⊢ (r * φ r * F' + (p r - φ r) * F r + φ r * F r) ^ 2 = (r * φ r * F' + p r * F r) ^ 2 -/ ring
    rw [ef] at h2 h3 ⊢
    --> h2 : 0 ≤ δ * (r * f' r + φ r * F r / 2) ^ 2
    --> h3 : (r * f' r + φ r * F r) ^ 2 = (r * φ r * F' + p r * F r) ^ 2
    --> ⊢ 0 ≤ (1 + δ) * (r ^ 2 * f' r ^ 2) + W r * (φ r * F r) ^ 2 - ρ r * F r ^ 4 / κ - (… - (1 + δ / 2) * (1 * (φ r * F r) ^ 2 + r * (↑2 * (φ r * F r) ^ (2 - 1) * f' r)))
    push_cast
    --> ⊢ 0 ≤ … - (… + … * (2 * F r ^ 1 * F') - (1 + δ / 2) * (1 * (φ r * F r) ^ 2 + r * (2 * (φ r * F r) ^ 1 * f' r)))
    generalize t r = tt at *
    --> tt : ℝ
    --> cal : 3 * Z * (((1 - 2 * tt) * t' * (tt - s r) + tt * (1 - tt) * (t' - s')) * F r ^ 2 + 2 * (tt * (1 - tt)) * (tt - s r) * F r * F') + ρ r * F r ^ 4 / κ ≤ …
    --> ⊢ 0 ≤ … - ((p r * p r + r * φ r * q r + 3 * Z * ((t' * (1 - tt) + tt * -t') * (tt - s r) + tt * (1 - tt) * (t' - s'))) * F r ^ 2 + (r * φ r * p r + 3 * Z * (tt * (1 - tt) * (tt - s r))) * (2 * F r ^ 1 * F') - …)
    generalize s r = ss at *
    --> ss : ℝ
    --> cal : 3 * Z * (((1 - 2 * tt) * t' * (tt - ss) + tt * (1 - tt) * (t' - s')) * F r ^ 2 + 2 * (tt * (1 - tt)) * (tt - ss) * F r * F') + ρ r * F r ^ 4 / κ ≤ …
    --> ⊢ 0 ≤ … - ((p r * p r + r * φ r * q r + 3 * Z * ((t' * (1 - tt) + tt * -t') * (tt - ss) + tt * (1 - tt) * (t' - s'))) * F r ^ 2 + (r * φ r * p r + 3 * Z * (tt * (1 - tt) * (tt - ss))) * (2 * F r ^ 1 * F') - …)
    linear_combination cal + h1 + h2 - h3
  have key2 : ∀ κ, √Q / √Z < κ → Q ≤ E * κ := fun κ hκ => by
    --> κ : ℝ;  hκ : √Q / √Z < κ  ⊢ Q ≤ E * κ
    have κ0 : 0 < κ := lt_of_le_of_lt (by positivity) hκ
    rw [← sqrt_div hQ, sqrt_lt' κ0, div_lt_iff₀ hZ] at hκ
    --> hκ : Q < κ ^ 2 * Z
    exact (div_le_iff₀ κ0).1 (key κ κ0 hκ)
  rcases hQ.eq_or_lt with h | h
  --> h : 0 = Q
  · simpa [← h] using key2 1 (by simp [← h])
  --> h : 0 < Q
  have : Q ≤ E * (√Q / √Z) :=
    ge_of_tendsto (x := nhdsWithin (√Q / √Z) (Ioi (√Q / √Z)))
      ((continuous_const_mul E).continuousWithinAt) (eventually_nhdsWithin_of_forall key2)
  rw [← mul_div_assoc, le_div_iff₀ (by positivity)] at this
  --> this : Q * √Z ≤ E * √Q
  refine le_of_mul_le_mul_right ?_ (sqrt_pos.2 h)
  --> ⊢ √Z * √Q * √Q ≤ E * √Q
  rwa [mul_assoc, mul_self_sqrt hQ, mul_comm]

/-- **Hölder's inequality**, for the potential `V = ρ / φ²` and the weight `w = ρ / φ⁴`, so that `V² / w = ρ`. -/
theorem holder {φ ρ f V : ℝ → ℝ} {b I : ℝ} (hb : 0 < b) (cφ : Continuous φ) (cρ : Continuous ρ)
    (cf : Continuous f) (cV : Continuous V) (φpos : ∀ r, 0 < φ r) (ρpos : ∀ r, 0 < r → 0 < ρ r)
    {m : ℝ → ℝ} (cm : Continuous m) (hm : ∀ r, 0 < r → max (V r) 0 ^ 2 ≤ m r * (ρ r / φ r ^ 4))
    (hI : ∫ r in (0:ℝ)..b, m r ≤ I) :
    ∫ r in (0:ℝ)..b, V r * f r ^ 2 ≤ √I * √(∫ r in (0:ℝ)..b, ρ r / φ r ^ 4 * f r ^ 4) := by
  have cw : Continuous fun r => ρ r / φ r ^ 4 * f r ^ 4 :=
    (cρ.div (cφ.pow 4) fun r => (pow_pos (φpos r) 4).ne').mul (cf.pow 4)
  have wpos : ∀ r, 0 < r → 0 < ρ r / φ r ^ 4 := fun r hr => div_pos (ρpos r hr) (pow_pos (φpos r) 4)
  have cP : Continuous fun r => V r * f r ^ 2 := by fun_prop
  have hQ : 0 ≤ ∫ r in (0:ℝ)..b, ρ r / φ r ^ 4 * f r ^ 4 := by
    simpa using prim_le cw (fun r hr => mul_nonneg (wpos r hr).le (by positivity)) le_rfl hb.le
  rcases le_total (∫ r in (0:ℝ)..b, V r * f r ^ 2) 0 with hP | hP
  --> hP : ∫ (r : ℝ) in 0..b, V r * f r ^ 2 ≤ 0
  · exact hP.trans (by positivity)
  --> hP : 0 ≤ ∫ (r : ℝ) in 0..b, V r * f r ^ 2
  have key : ∀ x : ℝ, 0 ≤ (∫ r in (0:ℝ)..b, ρ r / φ r ^ 4 * f r ^ 4) * (x * x)
      + (2 * ∫ r in (0:ℝ)..b, V r * f r ^ 2) * x + I := fun x => by
    --> x : ℝ
    --> ⊢ 0 ≤ (∫ (r : ℝ) in 0..b, ρ r / φ r ^ 4 * f r ^ 4) * (x * x) + (2 * ∫ (r : ℝ) in 0..b, V r * f r ^ 2) * x + I
    have d := fun r => (((d_prim cw r).mul_const (|x| ^ 2)).fun_sub
      ((d_prim cP r).mul_const (2 * |x|))).fun_add (d_prim cm r)
    --> d : ∀ (r : ℝ), HasDerivAt (fun i => (∫ (s : ℝ) in 0..i, ρ s / φ s ^ 4 * f s ^ 4) * |x| ^ 2 - (∫ (s : ℝ) in 0..i, V s * f s ^ 2) * (2 * |x|) + ∫ (s : ℝ) in 0..i, m s) (ρ r / φ r ^ 4 * f r ^ 4 * |x| ^ 2 - V r * f r ^ 2 * (2 * |x|) + m r) r
    have := mono_of_d hb.le (cont_of_d d).continuousOn fun r hr _ => ⟨_, d r, by
      --> r : ℝ;  hr : 0 < r;  x✝ : r < b
      --> ⊢ 0 ≤ ρ r / φ r ^ 4 * f r ^ 4 * |x| ^ 2 - V r * f r ^ 2 * (2 * |x|) + m r
      have h1 := hm r hr
      --> h1 : max (V r) 0 ^ 2 ≤ m r * (ρ r / φ r ^ 4)
      have h2 := wpos r hr
      --> h2 : 0 < ρ r / φ r ^ 4
      generalize ρ r / φ r ^ 4 = w at *
      --> w : ℝ;  h1 : max (V r) 0 ^ 2 ≤ m r * w;  h2 : 0 < w
      --> ⊢ 0 ≤ w * f r ^ 4 * |x| ^ 2 - V r * f r ^ 2 * (2 * |x|) + m r
      refine le_of_mul_le_mul_left ?_ h2
      --> ⊢ w * 0 ≤ w * (w * f r ^ 4 * |x| ^ 2 - V r * f r ^ 2 * (2 * |x|) + m r)
      nlinarith [sq_nonneg (w * f r ^ 2 * |x| - max (V r) 0),
        mul_le_mul_of_nonneg_left (le_max_left (V r) 0) (show 0 ≤ w * f r ^ 2 * |x| by positivity)]⟩
    --> this : (∫ (s : ℝ) in 0..0, ρ s / φ s ^ 4 * f s ^ 4) * |x| ^ 2 - (∫ (s : ℝ) in 0..0, V s * f s ^ 2) * (2 * |x|) + ∫ (s : ℝ) in 0..0, m s ≤ (∫ (s : ℝ) in 0..b, ρ s / φ s ^ 4 * f s ^ 4) * |x| ^ 2 - (∫ (s : ℝ) in 0..b, V s * f s ^ 2) * (2 * |x|) + ∫ (s : ℝ) in 0..b, m s
    simp only [intervalIntegral.integral_same, sq_abs] at this
    --> this : 0 * x ^ 2 - 0 * (2 * |x|) + 0 ≤ … * x ^ 2 - … + ∫ (s : ℝ) in 0..b, m s
    nlinarith [mul_le_mul_of_nonneg_left (neg_abs_le x) hP]
  have := discrim_le_zero key
  --> this : discrim (∫ (r : ℝ) in 0..b, ρ r / φ r ^ 4 * f r ^ 4) (2 * ∫ (r : ℝ) in 0..b, V r * f r ^ 2) I ≤ 0
  rw [← sqrt_mul' _ hQ]
  --> ⊢ ∫ (r : ℝ) in 0..b, V r * f r ^ 2 ≤ √(I * ∫ (r : ℝ) in 0..b, ρ r / φ r ^ 4 * f r ^ 4)
  exact le_sqrt_of_sq_le (by unfold discrim at this; /-> this : (2 * ∫ (r : ℝ) in 0..b, V r * f r ^ 2) ^ 2 - (4 * ∫ (r : ℝ) in 0..b, ρ r / φ r ^ 4 * f r ^ 4) * I ≤ 0  ⊢ (∫ (r : ℝ) in 0..b, V r * f r ^ 2) ^ 2 ≤ I * ∫ (r : ℝ) in 0..b, ρ r / φ r ^ 4 * f r ^ 4 -/ linarith)

end GMGT
end

/-! ## The extremal function: it exists, and it is a good trial function -/
noncomputable section
namespace GMGT
open Set Real Filter Topology

/-- `u = r φ` solves `u'' = -g v u / r`, with `p = u'` going from 1 at the origin to `σ` at infinity. -/
structure Sol (g : ℝ) (φ p : ℝ → ℝ) (σ : ℝ) : Prop where
  cφ : Continuous φ
  cp : Continuous p
  du : ∀ r, 0 < r → HasDerivAt (fun r => r * φ r) (p r) r
  dp : ∀ r, 0 < r → HasDerivAt p (-g * v r * φ r) r
  p0 : p 0 = 1
  φ0 : ∀ r, r ≤ 0 → φ r = 1
  bφ : ∀ r, |φ r| ≤ exp g
  bp : ∀ r, |p r| ≤ exp g
  tail : ∀ r, 0 ≤ r → |p r - σ| ≤ g * exp g * exp (-r)

/-- What the high-precision arithmetic has to show. -/
def Small (g s : ℝ) : Prop := ∀ φ p σ, Sol g φ p σ → |σ| ≤ s

def avg (f : ℝ → ℝ) (s : ℝ) : ℝ := ∫ x in (0:ℝ)..1, f (s * x)

lemma avg_cont {f : ℝ → ℝ} (hf : Continuous f) : Continuous (avg f) := by unfold avg; /-> ⊢ Continuous fun s => ∫ (x : ℝ) in 0..1, f (s * x) -/ fun_prop

lemma avg_le {f : ℝ → ℝ} {s C : ℝ} (h : ∀ x, 0 < x → x ≤ 1 → |f (s * x)| ≤ C) : |avg f s| ≤ C := by
  simpa [avg] using intervalIntegral.norm_integral_le_of_norm_le_const (a := 0) (b := 1)
    (f := fun x => f (s * x)) (C := C) (by simpa using h)

def picard (g : ℝ) : ℕ → ℝ → ℝ
  | 0 => fun _ => 1
  | n + 1 => fun r => ∫ s in (0:ℝ)..max r 0, -g * v s * avg (picard g n) s

lemma picard_cont (g : ℝ) : ∀ n, Continuous (picard g n)
  | 0 => continuous_const
  | n + 1 => by
    --> ⊢ Continuous (picard g (n + 1))
    have := avg_cont (picard_cont g n)
    --> this : Continuous (avg (picard g n))
    exact (cont_of_d (d_prim (f := fun s => -g * v s * avg (picard g n) s) (by fun_prop))).comp
      (continuous_id.max continuous_const)

lemma gv_le {g s x C : ℝ} (hg : 0 ≤ g) (h : |x| ≤ C) : |-g * v s * x| ≤ g * C * exp (-s) := by
  rw [abs_mul, abs_mul, abs_neg, abs_of_nonneg hg, mul_right_comm]
  --> ⊢ g * |x| * |v s| ≤ g * C * rexp (-s)
  have := (abs_nonneg x).trans h
  --> this : 0 ≤ C
  gcongr; /-> ⊢ |v s| ≤ rexp (-s) -/ exact v_abs s

lemma picard_le {g : ℝ} (hg : 0 ≤ g) (n : ℕ) : ∀ R r, 0 ≤ R → r ≤ R →
    |picard g n r| ≤ (g * (1 - exp (-R))) ^ n / n.factorial := by
  induction n with
  --> ⊢ ∀ (R r : ℝ), 0 ≤ R → r ≤ R → |picard g 0 r| ≤ (g * (1 - rexp (-R))) ^ 0 / ↑(Nat.factorial 0)
  | zero => simp [picard]
  | succ n ih =>
    --> ih : ∀ (R r : ℝ), 0 ≤ R → r ≤ R → |picard g n r| ≤ (g * (1 - rexp (-R))) ^ n / ↑n.factorial
    --> ⊢ ∀ (R r : ℝ), 0 ≤ R → r ≤ R → |picard g (n + 1) r| ≤ (g * (1 - rexp (-R))) ^ (n + 1) / ↑(n + 1).factorial
    intro R r hR hr
    --> R r : ℝ;  hR : 0 ≤ R;  hr : r ≤ R
    have c := avg_cont (picard_cont g n)
    --> c : Continuous (avg (picard g n))
    have d := d_prim (f := fun s => -g * v s * avg (picard g n) s) (by fun_prop)
    --> d : ∀ (r : ℝ), HasDerivAt (fun r => ∫ (s : ℝ) in 0..r, -g * v s * avg (picard g n) s) (-g * v r * avg (picard g n) r) r
    have := cmp le_rfl (le_max_right r 0) (cont_of_d d) (fun r _ => d r)
      (fun r => ((((d_exp r).const_sub 1).const_mul g).fun_pow (n + 1)).div_const ((n + 1).factorial : ℝ))
      fun s hs _ => (gv_le hg (avg_le fun x _ hx => ih s _ hs.le (by nlinarith))).trans_eq (by
        --> s : ℝ;  hs : 0 < s;  x✝ : s < max r 0
        --> ⊢ g * ((g * (1 - rexp (-s))) ^ n / ↑n.factorial) * rexp (-s) = ↑(n + 1) * (g * (1 - rexp (-s))) ^ (n + 1 - 1) * (g * - -rexp (-s)) / ↑(n + 1).factorial
        rw [Nat.factorial_succ]; push_cast; /-> ⊢ … = (↑n + 1) * (g * (1 - rexp (-s))) ^ n * (g * - -rexp (-s)) / ((↑n + 1) * ↑n.factorial) -/ field_simp)
    --> this : |(∫ (s : ℝ) in 0..max r 0, -g * v s * avg (picard g n) s) - ∫ (s : ℝ) in 0..0, -g * v s * avg (picard g n) s| ≤ (g * (1 - rexp (-max r 0))) ^ (n + 1) / ↑(n + 1).factorial - (g * (1 - rexp (-0))) ^ (n + 1) / ↑(n + 1).factorial
    simp only [intervalIntegral.integral_same, sub_zero, neg_zero, exp_zero, sub_self, mul_zero,
      zero_pow n.succ_ne_zero, zero_div] at this
    --> this : |∫ (s : ℝ) in 0..max r 0, -g * v s * avg (picard g n) s| ≤ …
    refine this.trans ?_
    --> ⊢ (g * (1 - rexp (-max r 0))) ^ (n + 1) / ↑(n + 1).factorial ≤ …
    have : 0 ≤ 1 - exp (-max r 0) := by simp
    gcongr; /-> ⊢ max r 0 ≤ R -/ exact max_le hr hR

theorem exists_sol {g : ℝ} (hg : 0 ≤ g) : ∃ φ p σ, Sol g φ p σ := by
  have hb : ∀ n r, |picard g n r| ≤ g ^ n / n.factorial := fun n r => by
    --> n : ℕ;  r : ℝ  ⊢ |picard g n r| ≤ g ^ n / ↑n.factorial
    refine (picard_le hg n |r| r (abs_nonneg r) (le_abs_self r)).trans ?_
    --> ⊢ (g * (1 - rexp (-|r|))) ^ n / ↑n.factorial ≤ g ^ n / ↑n.factorial
    have : 0 ≤ 1 - exp (-|r|) := by simp
    gcongr; /-> ⊢ g * (1 - rexp (-|r|)) ≤ g -/ nlinarith [exp_pos (-|r|)]
  have hs : HasSum (fun n => g ^ n / n.factorial) (exp g) :=
    exp_eq_exp_ℝ ▸ NormedSpace.expSeries_div_hasSum_exp g
  let p : ℝ → ℝ := fun r => ∑' n, picard g n r
  have cp : Continuous p := continuous_tsum (picard_cont g) hs.summable hb
  have cφ := avg_cont cp
  --> cφ : Continuous (avg p)
  have sp : ∀ r, HasSum (fun n => picard g n r) (p r) := fun r =>
    (Summable.of_norm_bounded hs.summable fun n => hb n r).hasSum
  have bp : ∀ r, |p r| ≤ exp g := fun r => (sp r).norm_le_of_bounded hs fun n => hb n r
  have bφ : ∀ r, |avg p r| ≤ exp g := fun r => avg_le fun _ _ _ => bp _
  have sφ : ∀ s, HasSum (fun n => avg (picard g n) s) (avg p s) := fun s =>
    intervalIntegral.hasSum_integral_of_dominated_convergence (fun n _ => g ^ n / n.factorial)
      (fun n => ((picard_cont g n).comp (continuous_const_mul s)).aestronglyMeasurable)
      (fun n => .of_forall fun _ _ => hb _ _) (.of_forall fun _ _ => hs.summable)
      intervalIntegrable_const (.of_forall fun _ _ => sp _)
  have cq : Continuous fun s => -g * v s * avg p s := by fun_prop
  have ep : ∀ r, p r = 1 + ∫ s in (0:ℝ)..max r 0, -g * v s * avg p s := fun r => by
    --> r : ℝ  ⊢ p r = 1 + ∫ (s : ℝ) in 0..max r 0, -g * v s * avg p s
    refine (sp r).unique (HasSum.zero_add (f := fun n => picard g n r) ?_)
    --> ⊢ HasSum (fun n => picard g (n + 1) r) (∫ (s : ℝ) in 0..max r 0, -g * v s * avg p s)
    refine intervalIntegral.hasSum_integral_of_dominated_convergence
      (fun n s => g * (g ^ n / n.factorial) * exp (-s))
      (fun n => Continuous.aestronglyMeasurable (by have := avg_cont (picard_cont g n); /-> n : ℕ;  this : Continuous (avg (picard g n))  ⊢ Continuous fun x => -g * v x * avg (picard g n) x -/ fun_prop))
      (fun n => .of_forall fun _ _ => gv_le hg (avg_le fun _ _ _ => hb _ _))
      (.of_forall fun _ _ => (hs.summable.mul_left _).mul_right _) ?_
      (.of_forall fun s _ => (sφ s).mul_left _)
    --> ⊢ IntervalIntegrable (fun t => ∑' (n : ℕ), g * (g ^ n / ↑n.factorial) * rexp (-t)) volume 0 (max r 0)
    simp only [tsum_mul_right]
    --> ⊢ IntervalIntegrable (fun t => (∑' (x : ℕ), g * (g ^ x / ↑x.factorial)) * rexp (-t)) volume 0 (max r 0)
    exact Continuous.intervalIntegrable (by fun_prop) _ _
  have p0 : ∀ r, r ≤ 0 → p r = 1 := fun r hr => by rw [ep]; /-> r : ℝ;  hr : r ≤ 0  ⊢ 1 + ∫ (s : ℝ) in 0..max r 0, -g * v s * avg p s = 1 -/ simp [hr]
  have dp : ∀ r, 0 < r → HasDerivAt p (-g * v r * avg p r) r := fun r hr =>
    ((d_prim cq r).const_add 1).congr_of_eventuallyEq <|
      (eventually_gt_nhds hr).mono fun s hs => by rw [ep, max_eq_left hs.le]
  have hi : IntegrableOn (fun s => -g * v s * avg p s) (Ioi 0) :=
    ((integrableOn_exp_neg_Ioi 0).const_mul (g * exp g)).mono' cq.aestronglyMeasurable
      (.of_forall fun s => gv_le hg (bφ s))
  have lim := tendsto_limUnder_of_hasDerivAt_of_integrableOn_Ioi dp hi
  --> lim : Tendsto p atTop (𝓝 (atTop.limUnder p))
  refine ⟨avg p, p, limUnder atTop p, cφ, cp, fun r _ => ?_, dp, p0 0 le_rfl, fun r hr => ?_, bφ, bp,
    fun r hr => ?_⟩
  --> r : ℝ;  x✝ : 0 < r  ⊢ HasDerivAt (fun r => r * avg p r) (p r) r
  · simpa [avg] using d_prim cp r
  --> r : ℝ;  hr : r ≤ 0  ⊢ avg p r = 1
  · rw [avg, intervalIntegral.integral_congr (g := fun _ => 1)]
    --> ⊢ ∫ (x : ℝ) in 0..1, 1 = 1
    · simp
    --> ⊢ EqOn (fun x => p (r * x)) (fun x => 1) (uIcc 0 1)
    · intro x hx; simp at hx; /-> x : ℝ;  hx : 0 ≤ x ∧ x ≤ 1  ⊢ (fun x => p (r * x)) x = (fun x => 1) x -/ exact p0 _ (by nlinarith)
  --> r : ℝ;  hr : 0 ≤ r  ⊢ |p r - atTop.limUnder p| ≤ g * rexp g * rexp (-r)
  · rw [abs_sub_comm]
    --> ⊢ |atTop.limUnder p - p r| ≤ g * rexp g * rexp (-r)
    exact le_of_tendsto (lim.sub_const _).abs <| (eventually_ge_atTop r).mono fun b hb =>
      cmp_exp _ (by positivity) hr hb cp dp fun s _ _ => gv_le hg (bφ s)

/-- `u = r φ` is bounded, and solves the equation up to a residual `w v` with `|w| ≤ ε`. -/
structure Crit (g ε A : ℝ) (φ p : ℝ → ℝ) (w : ℝ) : Prop where
  cφ : Continuous φ
  cp : Continuous p
  du : ∀ r, 0 < r → HasDerivAt (fun r => r * φ r) (p r) r
  dp : ∀ r, 0 < r → HasDerivAt p (-((g * φ r + w) * v r)) r
  bw : |w| ≤ ε
  p0 : |p 0 - 1| ≤ ε
  φ0 : ∀ r, r ≤ 0 → 0 < φ r
  A0 : 0 < A
  bq : ∀ r, |-((g * φ r + w) * v r)| ≤ A * exp (-r)
  bp : ∀ r, 0 ≤ r → |p r| ≤ A * exp (-r)

theorem exists_crit {g s : ℝ} (hg : 1 ≤ g) (hs : g * s < 1) (h : Small g s) :
    ∃ φ p w, Crit g (g * s) (g * exp g) φ p w := by
  have g0 : 0 < g := by linarith
  obtain ⟨φ, p, σ, S⟩ := exists_sol g0.le
  --> φ p : ℝ → ℝ;  σ : ℝ;  S : Sol g φ p σ
  have h1 := h _ _ _ S
  --> h1 : |σ| ≤ s
  have h2 : |σ| ≤ g * s := by nlinarith [abs_nonneg σ]
  have e : ∀ r, -((g * (φ r - σ) + g * σ) * v r) = -g * v r * φ r := fun r => by ring
  refine ⟨fun r => φ r - σ, fun r => p r - σ, g * σ, S.cφ.sub continuous_const, S.cp.sub continuous_const,
    fun r hr => ?_, fun r hr => ?_, ?_, by simpa [S.p0] using h2, fun r hr => ?_, by positivity,
    fun r => ?_, S.tail⟩
  --> r : ℝ;  hr : 0 < r  ⊢ HasDerivAt (fun r => r * (φ r - σ)) (p r - σ) r
  · simp only [mul_sub]; /-> ⊢ HasDerivAt (fun r => r * φ r - r * σ) (p r - σ) r -/ exact (S.du r hr).sub (hasDerivAt_mul_const σ)
  --> r : ℝ;  hr : 0 < r  ⊢ HasDerivAt (fun r => p r - σ) (-((g * (φ r - σ) + g * σ) * v r)) r
  · rw [e]; /-> ⊢ HasDerivAt (fun r => p r - σ) (-g * v r * φ r) r -/ exact (S.dp r hr).sub_const σ
  --> ⊢ |g * σ| ≤ g * s
  · rw [abs_mul, abs_of_pos g0]; /-> ⊢ g * |σ| ≤ g * s -/ gcongr
  --> r : ℝ;  hr : r ≤ 0  ⊢ 0 < φ r - σ
  · rw [S.φ0 r hr]; /-> ⊢ 0 < 1 - σ -/ linarith [le_abs_self σ]
  --> r : ℝ  ⊢ |(-((g * (φ r - σ) + g * σ) * v r))| ≤ g * rexp g * rexp (-r)
  · rw [e]; /-> ⊢ |-g * v r * φ r| ≤ g * rexp g * rexp (-r) -/ exact gv_le g0.le (S.bφ r)

variable {g ε A w : ℝ} {φ p : ℝ → ℝ}

lemma Crit.dφ (C : Crit g ε A φ p w) {r : ℝ} (hr : 0 < r) : HasDerivAt φ ((p r - φ r) / r) r :=
  (((C.du r hr).fun_div (hasDerivAt_id' r) hr.ne').congr_of_eventuallyEq <|
    (eventually_gt_nhds hr).mono fun x hx => by field_simp).congr_deriv (by field_simp)

lemma Crit.smooth (C : Crit g ε A φ p w) : ContDiffOn ℝ (⊤ : ℕ∞) φ (Ioi 0) := by
  have step : ∀ (n : ℕ) (f f' : ℝ → ℝ), (∀ r, 0 < r → HasDerivAt f (f' r) r) →
      ContDiffOn ℝ n f' (Ioi 0) → ContDiffOn ℝ (n + 1 : ℕ) f (Ioi 0) := fun n f f' d h => by
    --> n : ℕ;  f f' : ℝ → ℝ;  d : ∀ (r : ℝ), 0 < r → HasDerivAt f (f' r) r;  h : ContDiffOn ℝ (↑n) f' (Ioi 0)
    --> ⊢ ContDiffOn ℝ (↑(n + 1)) f (Ioi 0)
    push_cast
    --> ⊢ ContDiffOn ℝ (↑n + 1) f (Ioi 0)
    rw [contDiffOn_succ_iff_deriv_of_isOpen isOpen_Ioi]
    --> ⊢ DifferentiableOn ℝ f (Ioi 0) ∧ (↑n = ⊤ → AnalyticOn ℝ f (Ioi 0)) ∧ ContDiffOn ℝ (↑n) (deriv f) (Ioi 0)
    exact ⟨fun r hr => (d r hr).differentiableAt.differentiableWithinAt, by simp,
      h.congr fun r hr => (d r hr).deriv⟩
  have : ∀ n : ℕ, ContDiffOn ℝ n φ (Ioi 0) ∧ ContDiffOn ℝ n p (Ioi 0) := fun n => by
    --> n : ℕ  ⊢ ContDiffOn ℝ (↑n) φ (Ioi 0) ∧ ContDiffOn ℝ (↑n) p (Ioi 0)
    induction n with
    --> ⊢ ContDiffOn ℝ (↑0) φ (Ioi 0) ∧ ContDiffOn ℝ (↑0) p (Ioi 0)
    | zero => exact ⟨contDiffOn_zero.2 C.cφ.continuousOn, contDiffOn_zero.2 C.cp.continuousOn⟩
    | succ n ih =>
      --> ih : ContDiffOn ℝ (↑n) φ (Ioi 0) ∧ ContDiffOn ℝ (↑n) p (Ioi 0)
      --> ⊢ ContDiffOn ℝ (↑(n + 1)) φ (Ioi 0) ∧ ContDiffOn ℝ (↑(n + 1)) p (Ioi 0)
      have hv : ContDiff ℝ n v := by unfold v; /-> ⊢ ContDiff ℝ ↑n fun r => rexp (-r) * cos (wavenumber * r) -/ fun_prop
      exact ⟨step n _ _ (fun r hr => C.dφ hr) ((ih.2.sub ih.1).div contDiffOn_id fun r hr => ne_of_gt hr),
        step n _ _ C.dp (((contDiffOn_const.mul ih.1).add contDiffOn_const).mul hv.contDiffOn).neg⟩
  exact contDiffOn_infty.2 fun n => (this n).1

lemma Crit.bu (C : Crit g ε A φ p w) {r : ℝ} (hr : 0 ≤ r) : |r * φ r| ≤ A ∧ |r * φ r| ≤ r * A := by
  have c : Continuous fun r => r * φ r := continuous_id.mul C.cφ
  constructor
  --> ⊢ |r * φ r| ≤ A
  · simpa using cmp_exp A C.A0.le le_rfl hr c C.du fun s hs _ => C.bp s hs.le
  --> ⊢ |r * φ r| ≤ r * A
  · simpa using cmp_lin 0 A le_rfl hr c C.du fun s hs _ => by
      --> s : ℝ;  hs : 0 < s;  x✝ : s < r  ⊢ |p s - 0| ≤ A
      rw [sub_zero]; /-> ⊢ |p s| ≤ A -/ exact (C.bp s hs.le).trans (mul_le_of_le_one_right C.A0.le (by simp [hs.le]))

lemma exists_cutoff : ∃ (S S' : ℝ → ℝ) (K : ℝ), ContDiff ℝ (⊤ : ℕ∞) S ∧ (∀ x, HasDerivAt S (S' x) x) ∧
    (∀ x, x ≤ 1 → S x = 0) ∧ (∀ x, 2 ≤ x → S x = 1) ∧ (∀ x, 0 ≤ S x ∧ S x ≤ 1) ∧ 0 < K ∧
    ∀ x, (1 + x ^ 2) * S' x ^ 2 ≤ K * exp (-x) := by
  let S : ℝ → ℝ := fun x => smoothTransition (x - 1)
  have hS : ContDiff ℝ (⊤ : ℕ∞) S := smoothTransition.contDiff.comp (by fun_prop)
  have h0 : ∀ x, x ≤ 1 → S x = 0 := fun x hx => smoothTransition.zero_of_nonpos (by linarith)
  have h1 : ∀ x, 2 ≤ x → S x = 1 := fun x hx => smoothTransition.one_of_one_le (by linarith)
  have c := hS.continuous_deriv (by simp)
  --> c : Continuous (deriv S)
  have hc : HasCompactSupport fun x => (1 + x ^ 2) * deriv S x ^ 2 * exp x := by
    refine HasCompactSupport.intro (isCompact_Icc (a := 1) (b := 2)) fun x hx => ?_
    --> x : ℝ;  hx : x ∉ Icc 1 2  ⊢ (1 + x ^ 2) * deriv S x ^ 2 * rexp x = 0
    suffices deriv S x = 0 by simp [this]
    rcases lt_or_ge x 1 with h | h
    --> h : x < 1
    · exact ((hasDerivAt_const x (0:ℝ)).congr_of_eventuallyEq <|
        (eventually_lt_nhds h).mono fun y hy => h0 y hy.le).deriv
    --> h : 1 ≤ x
    · exact ((hasDerivAt_const x (1:ℝ)).congr_of_eventuallyEq <|
        (eventually_gt_nhds (not_le.1 fun h' => hx ⟨h, h'⟩)).mono fun y hy => h1 y hy.le).deriv
  obtain ⟨K, hK⟩ := hc.exists_bound_of_continuous (by fun_prop)
  --> K : ℝ;  hK : ∀ (x : ℝ), ‖(1 + x ^ 2) * deriv S x ^ 2 * rexp x‖ ≤ K
  refine ⟨S, deriv S, max K 1, hS, fun x => (hS.differentiable (by simp) x).hasDerivAt, h0, h1,
    fun x => ⟨smoothTransition.nonneg _, smoothTransition.le_one _⟩, by positivity, fun x => ?_⟩
  --> x : ℝ  ⊢ (1 + x ^ 2) * deriv S x ^ 2 ≤ max K 1 * rexp (-x)
  rw [exp_neg, le_mul_inv_iff₀ (exp_pos x)]
  --> ⊢ (1 + x ^ 2) * deriv S x ^ 2 * rexp x ≤ max K 1
  exact (le_abs_self _).trans ((hK x).trans (le_max_left _ _))

/-- The upper bound. The extremal function, cut off smoothly at both ends, has negative energy. -/
theorem Crit.not_claim (C : Crit g ε A φ p w) (hg : 0 < g) (h1 : 1 / 100 ≤ φ 1) {hi : ℝ} (hi0 : 0 < hi)
    (hhi : g + 40000 * (ε * A) * hi < 2 * hi) (hε : 0 < ε) : ¬Claim hi := by
  intro hcl
  --> hcl : Claim hi  ⊢ False
  obtain ⟨S, S', K, hS, dS, S0, S1, S2, K0, hK⟩ := exists_cutoff
  --> S S' : ℝ → ℝ;  K : ℝ;  hS : ContDiff ℝ (↑⊤) S;  dS : ∀ (x : ℝ), HasDerivAt S (S' x) x
  --> S0 : ∀ x ≤ 1, S x = 0;  S1 : ∀ (x : ℝ), 2 ≤ x → S x = 1;  S2 : ∀ (x : ℝ), 0 ≤ S x ∧ S x ≤ 1
  --> K0 : 0 < K;  hK : ∀ (x : ℝ), (1 + x ^ 2) * S' x ^ 2 ≤ K * rexp (-x)
  have A0 := C.A0
  --> A0 : 0 < A
  have cφ := C.cφ
  --> cφ : Continuous φ
  have cp := C.cp
  --> cp : Continuous p
  obtain ⟨d, d0, d1, d2⟩ : ∃ d, 0 < d ∧ d ≤ 1 / 2 ∧ d ≤ ε / (4 * A * K) :=
    ⟨min _ _, by positivity, min_le_left _ _, min_le_right _ _⟩
  let η : ℝ → ℝ := fun r => S (r / d) - S (r * d)
  have sη : ContDiff ℝ (⊤ : ℕ∞) η := by fun_prop
  have cη := sη.continuous
  --> cη : Continuous η
  have dη : ∀ r, HasDerivAt η (S' (r / d) * (1 / d) - S' (r * d) * d) r := fun r =>
    ((dS _).comp r ((hasDerivAt_id' r).div_const d)).sub ((dS _).comp r (hasDerivAt_mul_const d))
  let f : ℝ → ℝ := fun r => φ r * η r
  have f0 : ∀ r, r < d → f r = 0 := fun r hr => by
    --> r : ℝ;  hr : r < d  ⊢ f r = 0
    simp [f, η, S0 (r / d) ((div_le_one d0).2 hr.le), S0 (r * d) (by nlinarith)]
  have η1 : ∀ r, 2 / d ≤ r → η r = 0 := fun r hr => by
    --> r : ℝ;  hr : 2 / d ≤ r  ⊢ η r = 0
    rw [div_le_iff₀ d0] at hr
    --> hr : 2 ≤ r * d
    have : 0 < r := by nlinarith
    simp [η, S1 (r * d) hr, S1 (r / d) ((le_div_iff₀ d0).2 (by nlinarith))]
  have f1 : f 1 = φ 1 := by
    simp only [f, η]; rw [S1 _ ((le_div_iff₀ d0).2 (by linarith)), S0 _ (by linarith)]; /-> ⊢ φ 1 * (1 - 0) = φ 1 -/ ring
  have sf : ContDiff ℝ (⊤ : ℕ∞) f := contDiff_iff_contDiffAt.2 fun r => by
    --> r : ℝ  ⊢ ContDiffAt ℝ (↑⊤) f r
    rcases lt_or_ge r d with h | h
    --> h : r < d
    · exact contDiffAt_const.congr_of_eventuallyEq ((eventually_lt_nhds h).mono f0)
    --> h : d ≤ r
    · exact (C.smooth.contDiffAt (Ioi_mem_nhds (d0.trans_le h))).mul sη.contDiffAt
  have T : Test f (deriv f) (2 / d) := ⟨fun x => (sf.differentiable (by simp) x).hasDerivAt,
    sf.continuous_deriv (by simp), by positivity, fun r hr => by simp [f, η1 r hr]⟩
  have cf := sf.continuous
  --> cf : Continuous f
  have cf' := T.c
  --> cf' : Continuous (deriv f)
  have e0 : 0 < ε * A * hi := by positivity
  have H := radial_of_claim (g := g + 40000 * (ε * A) * hi) hcl (by positivity) hhi T sf d0 f0
  --> H : (g + 40000 * (ε * A) * hi) * ∫ (r : ℝ) in 0..2 / d, r * v r * f r ^ 2 ≤ ∫ (r : ℝ) in 0..2 / d, r ^ 2 * deriv f r ^ 2
  have dT := d_prim (f := fun r => r ^ 2 * deriv f r ^ 2) (by fun_prop)
  --> dT : ∀ (r : ℝ), HasDerivAt (fun r => ∫ (s : ℝ) in 0..r, s ^ 2 * deriv f s ^ 2) (r ^ 2 * deriv f r ^ 2) r
  have dP := d_prim (f := fun r => r * v r * f r ^ 2) (by fun_prop)
  --> dP : ∀ (r : ℝ), HasDerivAt (fun r => ∫ (s : ℝ) in 0..r, s * v s * f s ^ 2) (r * v r * f r ^ 2) r
  have b1 : 1 ≤ 2 / d := (le_div_iff₀ d0).2 (by linarith)
  have low : 1 / 10000 ≤ ∫ r in (0:ℝ)..2 / d, r ^ 2 * deriv f r ^ 2 := by
    have D := fun r (hr : 0 < r) => ((dT r).fun_add ((T.d r).div_const 50)).fun_sub
      ((hasDerivAt_inv hr.ne').div_const 10000)
    --> D : ∀ (r : ℝ), 0 < r → HasDerivAt (fun i => (∫ (s : ℝ) in 0..i, s ^ 2 * deriv f s ^ 2) + f i / 50 - i⁻¹ / 10000) (r ^ 2 * deriv f r ^ 2 + deriv f r / 50 - -(r ^ 2)⁻¹ / 10000) r
    have := mono_of_d b1 (fun r hr => (D r (by linarith [hr.1])).continuousAt.continuousWithinAt)
      fun r hr _ => ⟨_, D r (by linarith), (sq_nonneg (r * deriv f r + r⁻¹ / 100)).trans_eq (by
        --> r : ℝ;  hr : 1 < r;  x✝ : r < 2 / d
        --> ⊢ (r * deriv f r + r⁻¹ / 100) ^ 2 = r ^ 2 * deriv f r ^ 2 + deriv f r / 50 - -(r ^ 2)⁻¹ / 10000
        have : r ≠ 0 := by linarith
        field_simp; /-> ⊢ (r ^ 2 * deriv f r * 100 + 1) ^ 2 * 50 * 10000 = 100 ^ 2 * (r ^ 2 * deriv f r * (r ^ 2 * deriv f r * 50 + 1) * 10000 - -50) -/ ring)⟩
    --> this : (∫ (s : ℝ) in 0..1, s ^ 2 * deriv f s ^ 2) + f 1 / 50 - 1⁻¹ / 10000 ≤ (∫ (s : ℝ) in 0..2 / d, s ^ 2 * deriv f s ^ 2) + f (2 / d) / 50 - (2 / d)⁻¹ / 10000
    have h2 : 0 ≤ ∫ r in (0:ℝ)..1, r ^ 2 * deriv f r ^ 2 :=
      intervalIntegral.integral_nonneg zero_le_one fun _ _ => by positivity
    have h3 : 0 < (2 / d)⁻¹ := by positivity
    simp only [T.z _ le_rfl, f1, inv_one] at this
    --> this : … + φ 1 / 50 - 1 / 10000 ≤ … + 0 / 50 - (2 / d)⁻¹ / 10000
    linarith
  have := mono_of_d (f := fun r => g * (∫ r in (0:ℝ)..r, r * v r * f r ^ 2)
      - (∫ r in (0:ℝ)..r, r ^ 2 * deriv f r ^ 2) + (r * φ r * (p r - φ r) * η r ^ 2
      - ε * A * exp (-r) - 2 * A ^ 2 * K * d * (exp (-(r / d)) + exp (-(r * d))))) T.pos.le
    (Continuous.continuousOn <| .add ((continuous_const.mul (cont_of_d dP)).sub (cont_of_d dT)) (by fun_prop))
    fun r hr _ => ⟨_, (((dP r).const_mul g).fun_sub (dT r)).fun_add
      (((((C.du r hr).fun_mul ((C.dp r hr).fun_sub (C.dφ hr))).fun_mul ((dη r).fun_pow 2)).fun_sub
        ((d_exp r).const_mul _)).fun_sub
        ((((hasDerivAt_id' r).div_const d).fun_neg.exp.fun_add (hasDerivAt_mul_const d).fun_neg.exp).const_mul _)), by
      --> r : ℝ;  hr : 0 < r;  x✝ : r < 2 / d
      --> ⊢ 0 ≤ g * (r * v r * f r ^ 2) - r ^ 2 * deriv f r ^ 2 + ((p r * (p r - φ r) + r * φ r * (-((g * φ r + w) * v r) - (p r - φ r) / r)) * η r ^ 2 + r * φ r * (p r - φ r) * (↑2 * η r ^ (2 - 1) * (S' (r / d) * (1 / d) - S' (r * d) * d)) - ε * A * -rexp (-r) - 2 * A ^ 2 * K * d * (rexp (-(r / d)) * -(1 / d) + rexp (-(r * d)) * -d))
      have e : r * deriv f r = (p r - φ r) * η r + r * φ r * (S' (r / d) * (1 / d) - S' (r * d) * d) := by
        rw [(T.d r).unique ((C.dφ hr).mul (dη r))]; /-> ⊢ r * ((p r - φ r) / r * η r + φ r * …) = (p r - φ r) * η r + r * φ r * (S' (r / d) * (1 / d) - S' (r * d) * d) -/ field_simp
      obtain ⟨u1, u2⟩ := C.bu hr.le
      --> u1 : |r * φ r| ≤ A;  u2 : |r * φ r| ≤ r * A
      have a1 : w * v r * (r * φ r) * η r ^ 2 ≤ ε * exp (-r) * A * 1 := by
        have : η r ^ 2 ≤ 1 := (sq_le_one_iff_abs_le_one _).2 <| abs_le.2
          ⟨by linarith [(S2 (r / d)).1, (S2 (r * d)).2], by linarith [(S2 (r / d)).2, (S2 (r * d)).1]⟩
        refine mul_le_mul ((le_abs_self _).trans ?_) this (sq_nonneg _) (by positivity)
        --> ⊢ |w * v r * (r * φ r)| ≤ ε * rexp (-r) * A
        rw [abs_mul, abs_mul w]; gcongr
        --> ⊢ |w| ≤ ε
        exacts [C.bw, v_abs r]
      have a2 : (r * φ r) ^ 2 * (S' (r / d) * (1 / d)) ^ 2 ≤ A ^ 2 * (K * exp (-(r / d))) :=
        calc _ ≤ (r * A) ^ 2 * (S' (r / d) * (1 / d)) ^ 2 := by rw [← sq_abs (r * φ r)]; /-> ⊢ |r * φ r| ^ 2 * (S' (r / d) * (1 / d)) ^ 2 ≤ (r * A) ^ 2 * (S' (r / d) * (1 / d)) ^ 2 -/ gcongr
          _ = A ^ 2 * ((r / d) ^ 2 * S' (r / d) ^ 2) := by ring
          _ ≤ _ := by gcongr A ^ 2 * ?_; /-> ⊢ (r / d) ^ 2 * S' (r / d) ^ 2 ≤ K * rexp (-(r / d)) -/ linarith [hK (r / d), sq_nonneg (S' (r / d))]
      have a3 : (r * φ r) ^ 2 * d ^ 2 * S' (r * d) ^ 2 ≤ A ^ 2 * d ^ 2 * (K * exp (-(r * d))) := by
        rw [← sq_abs (r * φ r)]; gcongr; /-> ⊢ S' (r * d) ^ 2 ≤ K * rexp (-(r * d)) -/ linarith [hK (r * d), sq_nonneg (r * d * S' (r * d))]
      have a4 := sq_nonneg (r * φ r * (S' (r / d) * (1 / d) + S' (r * d) * d))
      --> a4 : 0 ≤ (r * φ r * (S' (r / d) * (1 / d) + S' (r * d) * d)) ^ 2
      have e1 : r * r⁻¹ = 1 := mul_inv_cancel₀ hr.ne'
      have e2 : d * d⁻¹ = 1 := mul_inv_cancel₀ d0.ne'
      rw [← mul_pow, e, show f r = φ r * η r from rfl]
      --> ⊢ 0 ≤ g * (r * v r * (φ r * η r) ^ 2) - ((p r - φ r) * η r + r * φ r * …) ^ 2 + ((p r * (p r - φ r) + r * φ r * (-((g * φ r + w) * v r) - (p r - φ r) / r)) * η r ^ 2 + r * φ r * (p r - φ r) * (↑2 * η r ^ (2 - 1) * (S' (r / d) * (1 / d) - S' (r * d) * d)) - ε * A * -rexp (-r) - …)
      push_cast
      --> ⊢ 0 ≤ … + (… + r * φ r * (p r - φ r) * (2 * η r ^ 1 * …) - ε * A * -rexp (-r) - …)
      linear_combination a1 + 2 * a2 + 2 * a3 + a4 + φ r * (p r - φ r) * η r ^ 2 * e1
        - 2 * A ^ 2 * K * exp (-(r / d)) * e2⟩
  simp only [intervalIntegral.integral_same, η1 _ le_rfl, zero_mul, zero_div, neg_zero, exp_zero] at this
  --> this : g * 0 - 0 + (0 - ε * A * 1 - 2 * A ^ 2 * K * d * (1 + 1)) ≤ ((g * ∫ (r : ℝ) in 0..2 / d, r * v r * f r ^ 2) - ∫ (r : ℝ) in 0..2 / d, r ^ 2 * deriv f r ^ 2) + (2 / d * φ (2 / d) * (p (2 / d) - φ (2 / d)) * 0 ^ 2 - ε * A * rexp (-(2 / d)) - 2 * A ^ 2 * K * d * (rexp (-(2 / d / d)) + rexp (-(2 / d * d))))
  rw [le_div_iff₀ (by positivity)] at d2
  --> d2 : d * (4 * A * K) ≤ ε
  generalize (∫ r in (0:ℝ)..2 / d, r ^ 2 * deriv f r ^ 2) = T at *
  --> T : ℝ;  H : (g + 40000 * (ε * A) * hi) * ∫ (r : ℝ) in 0..2 / d, r * v r * f r ^ 2 ≤ T
  --> low : 1 / 10000 ≤ T
  --> this : g * 0 - 0 + (0 - ε * A * 1 - 2 * A ^ 2 * K * d * (1 + 1)) ≤ (g * ∫ (r : ℝ) in 0..2 / d, r * v r * f r ^ 2) - T + (2 / d * φ (2 / d) * (p (2 / d) - φ (2 / d)) * 0 ^ 2 - ε * A * rexp (-(2 / d)) - 2 * A ^ 2 * K * d * (rexp (-(2 / d / d)) + rexp (-(2 / d * d))))
  generalize (∫ r in (0:ℝ)..2 / d, r * v r * f r ^ 2) = P at *
  --> P : ℝ;  H : (g + 40000 * (ε * A) * hi) * P ≤ T;  this : … ≤ g * P - T + …
  have p1 : 0 ≤ ε * A * exp (-(2 / d)) := by positivity
  have p2 : 0 ≤ 2 * A ^ 2 * K * d * (exp (-(2 / d / d)) + exp (-(2 / d * d))) := by positivity
  have h2 : T - g * P ≤ 2 * (ε * A) := by linarith [mul_le_mul_of_nonneg_right d2 A0.le]
  have h3 := mul_le_mul_of_nonneg_left h2 (show 0 ≤ g + 40000 * (ε * A) * hi by positivity)
  --> h3 : (g + 40000 * (ε * A) * hi) * (T - g * P) ≤ (g + 40000 * (ε * A) * hi) * (2 * (ε * A))
  linarith [mul_le_mul_of_nonneg_left H hg.le, mul_le_mul_of_nonneg_left low e0.le,
    mul_lt_mul_of_pos_left hhi (mul_pos hε A0)]

end GMGT
end

/-! ## The optimal weight satisfies the hypothesis of the Sobolev inequality

This needs only a rough enclosure of the extremal function on a grid. -/
noncomputable section
namespace GMGT
open Set Real

lemma profile_spec {M N : ℝ} (hM : 0 < M) (hN : 0 < N) : ∃ t s Z, 0 < t ∧ 0 < s ∧ 0 < Z ∧ t + s = 1 ∧
    M = Z * t ^ 2 * (1 + 2 * s) ∧ N = Z * s ^ 2 * (1 + 2 * t) ∧ profile M N = 18 * Z ^ 2 * (t * s) ^ 3 := by
  have hZ := add_pos hM hN
  --> hZ : 0 < M + N
  have m0 := div_pos hM hZ
  --> m0 : 0 < M / (M + N)
  have m1 : M / (M + N) < 1 := (div_lt_one hZ).2 (by linarith)
  have e := (eq_div_iff hZ.ne').1 (inv3_eq m0.le m1.le)
  --> e : (3 * inv3 (M / (M + N)) ^ 2 - 2 * inv3 (M / (M + N)) ^ 3) * (M + N) = M
  obtain ⟨t0, t1⟩ := inv3_mem m0 m1
  --> t0 : 0 < inv3 (M / (M + N));  t1 : inv3 (M / (M + N)) < 1
  exact ⟨_, _, _, t0, sub_pos.2 t1, hZ, by ring, by linarith, by linarith, rfl⟩

lemma profile_mono {M N M' N' : ℝ} (hM : 0 < M) (hN : 0 < N) (h1 : M ≤ M') (h2 : N ≤ N') :
    profile M N ≤ profile M' N' := by
  have key : ∀ t s Z t' s' Z' : ℝ, 0 < t → 0 < s → 0 < Z → 0 < t' → 0 < s' → t' ≤ t → s ≤ s' →
      Z * t ^ 2 * (1 + 2 * s) ≤ Z' * t' ^ 2 * (1 + 2 * s') →
      18 * Z ^ 2 * (t * s) ^ 3 ≤ 18 * Z' ^ 2 * (t' * s') ^ 3 := by
    intro t s Z t' s' Z' _ _ _ _ _ _ _ h
    --> t s Z t' s' Z' : ℝ;  a✝⁶ : 0 < t;  a✝⁵ : 0 < s;  a✝⁴ : 0 < Z;  a✝³ : 0 < t';  a✝² : 0 < s'
    --> a✝¹ : t' ≤ t;  a✝ : s ≤ s';  h : Z * t ^ 2 * (1 + 2 * s) ≤ Z' * t' ^ 2 * (1 + 2 * s')
    calc _ = 18 * (Z * t ^ 2 * (1 + 2 * s)) ^ 2 * s / (t * (1 / s + 2) ^ 2) := by field_simp
      _ ≤ 18 * (Z' * t' ^ 2 * (1 + 2 * s')) ^ 2 * s' / (t' * (1 / s' + 2) ^ 2) := by
        gcongr 18 * ?_ ^ 2 * ?_ / (?_ * (1 / ?_ + 2) ^ 2)
      _ = _ := by field_simp
  obtain ⟨t, s, Z, t0, s0, Z0, e, eM, eN, eP⟩ := profile_spec hM hN
  --> t s Z : ℝ;  t0 : 0 < t;  s0 : 0 < s;  Z0 : 0 < Z;  e : t + s = 1;  eM : M = Z * t ^ 2 * (1 + 2 * s)
  --> eN : N = Z * s ^ 2 * (1 + 2 * t);  eP : profile M N = 18 * Z ^ 2 * (t * s) ^ 3
  obtain ⟨t', s', Z', t0', s0', Z0', e', eM', eN', eP'⟩ := profile_spec (hM.trans_le h1) (hN.trans_le h2)
  --> t' s' Z' : ℝ;  t0' : 0 < t';  s0' : 0 < s';  Z0' : 0 < Z';  e' : t' + s' = 1
  --> eM' : M' = Z' * t' ^ 2 * (1 + 2 * s');  eN' : N' = Z' * s' ^ 2 * (1 + 2 * t')
  --> eP' : profile M' N' = 18 * Z' ^ 2 * (t' * s') ^ 3
  rw [eP, eP']
  --> ⊢ 18 * Z ^ 2 * (t * s) ^ 3 ≤ 18 * Z' ^ 2 * (t' * s') ^ 3
  rcases le_total t' t with h | h
  --> h : t' ≤ t
  · exact key _ _ _ _ _ _ t0 s0 Z0 t0' s0' h (by linarith) (by linarith)
  --> h : t ≤ t'
  · rw [mul_comm t, mul_comm t']
    --> ⊢ 18 * Z ^ 2 * (s * t) ^ 3 ≤ 18 * Z' ^ 2 * (s' * t') ^ 3
    exact key _ _ _ _ _ _ s0 t0 Z0 s0' t0' (by linarith) h (by linarith)

lemma profile_sq {M N : ℝ} (hM : 0 < M) (hN : 0 < N) :
    profile M N ^ 2 ≤ 12 * M ^ 3 * (M + N) ∧ profile M N ^ 2 ≤ 12 * N ^ 3 * (M + N) := by
  have key : ∀ t s Z : ℝ, 0 < t → 0 < s → 0 < Z → s ≤ 1 →
      (18 * Z ^ 2 * (t * s) ^ 3) ^ 2 ≤ 12 * (Z * t ^ 2 * (1 + 2 * s)) ^ 3 * Z := by
    intro t s Z _ _ _ _
    --> t s Z : ℝ;  a✝³ : 0 < t;  a✝² : 0 < s;  a✝¹ : 0 < Z;  a✝ : s ≤ 1
    calc _ = 12 * (Z * t ^ 2 * (3 * s ^ 2)) ^ 3 * Z := by ring
      _ ≤ _ := by gcongr; /-> ⊢ 3 * s ^ 2 ≤ 1 + 2 * s -/ nlinarith
  obtain ⟨t, s, Z, t0, s0, Z0, e, eM, eN, eP⟩ := profile_spec hM hN
  --> t s Z : ℝ;  t0 : 0 < t;  s0 : 0 < s;  Z0 : 0 < Z;  e : t + s = 1;  eM : M = Z * t ^ 2 * (1 + 2 * s)
  --> eN : N = Z * s ^ 2 * (1 + 2 * t);  eP : profile M N = 18 * Z ^ 2 * (t * s) ^ 3
  have eZ : M + N = Z := by rw [eM, eN, eq_sub_of_add_eq e]; /-> ⊢ Z * (1 - s) ^ 2 * (1 + 2 * s) + Z * s ^ 2 * (1 + 2 * (1 - s)) = Z -/ ring
  rw [eP, eZ, eM, eN]
  --> ⊢ (18 * Z ^ 2 * (t * s) ^ 3) ^ 2 ≤ 12 * (Z * t ^ 2 * (1 + 2 * s)) ^ 3 * Z ∧ (18 * Z ^ 2 * (t * s) ^ 3) ^ 2 ≤ 12 * (Z * s ^ 2 * (1 + 2 * t)) ^ 3 * Z
  exact ⟨key _ _ _ t0 s0 Z0 (by linarith), mul_comm s t ▸ key _ _ _ s0 t0 Z0 (by linarith)⟩

lemma pot_lip {r s : ℝ} (hr : 0 < r) (hs : r ≤ s) :
    |v s / s - v r / r| ≤ (s - r) * (exp (-r) / r * (1 + |wavenumber| + 1 / r)) := by
  have d : ∀ x, 0 < x → HasDerivAt (fun x => v x / x) (-(exp (-x) / x *
      (cos (wavenumber * x) + wavenumber * sin (wavenumber * x) + cos (wavenumber * x) / x))) x := fun x hx =>
    (((d_exp x).fun_mul ((hasDerivAt_id' x).const_mul wavenumber).cos).fun_div (hasDerivAt_id' x) hx.ne').congr_deriv
      (by field_simp; /-> x : ℝ;  hx : 0 < x  ⊢ x * (-cos (x * wavenumber) + -(wavenumber * sin (x * wavenumber))) - cos (x * wavenumber) = -(x * (cos (x * wavenumber) + wavenumber * sin (x * wavenumber)) + cos (x * wavenumber)) -/ ring)
  rw [mul_comm]
  --> ⊢ |v s / s - v r / r| ≤ rexp (-r) / r * (1 + |wavenumber| + 1 / r) * (s - r)
  refine norm_image_sub_le_of_norm_deriv_le_segment' (f := fun x => v x / x) (b := s)
    (fun x hx => (d x (hr.trans_le hx.1)).hasDerivWithinAt) (fun x hx => ?_) s ⟨hs, le_rfl⟩
  --> x : ℝ;  hx : x ∈ Ico r s
  --> ⊢ ‖-(rexp (-x) / x * (cos (wavenumber * x) + wavenumber * sin (wavenumber * x) + cos (wavenumber * x) / x))‖ ≤ …
  have x1 := hx.1
  --> x1 : r ≤ x
  have x0 := hr.trans_le x1
  --> x0 : 0 < x
  rw [norm_neg, norm_mul, norm_of_nonneg (by positivity), norm_eq_abs]
  --> ⊢ rexp (-x) / x * |… + cos (wavenumber * x) / x| ≤ …
  gcongr
  --> ⊢ … ≤ 1 + |wavenumber| + 1 / r
  refine (abs_add_three _ _ _).trans ?_
  --> ⊢ |cos (wavenumber * x)| + |wavenumber * sin (wavenumber * x)| + |cos (wavenumber * x) / x| ≤ 1 + |wavenumber| + 1 / r
  rw [abs_mul, abs_div, abs_of_pos x0]
  --> ⊢ |cos (wavenumber * x)| + |wavenumber| * |sin (wavenumber * x)| + |cos (wavenumber * x)| / x ≤ 1 + |wavenumber| + 1 / r
  gcongr
  --> ⊢ |cos (wavenumber * x)| ≤ 1
  exacts [abs_cos_le_one _, mul_le_of_le_one_right (abs_nonneg _) (abs_sin_le_one _), abs_cos_le_one _]

/-- The numerical facts about the grid `R`. At `R i`, `u` is within `e i` of `U i` and `u'` is within `f i` of `P i`.
The increments of `M` bound those of `∫ a exp (-c r) u² / r`, and `Z` bounds the whole integral. -/
structure Grid (k g A a c Z d t : ℝ) (n : ℕ) (R U P e f M wid V dV rad : ℕ → ℝ) : Prop where
  ewid : ∀ i, wid i = e i + (R (i + 1) - R i) * (|P i| + f i + (R (i + 1) - R i) * (A * exp (-R i)))
  eV : ∀ i, V i = g * (exp (-R i) * cos (k * R i) / R i)
  edV : ∀ i, dV i = g * ((R (i + 1) - R i) * (exp (-R i) / R i * (1 + |k| + 1 / R i)))
  erad : ∀ i, rad i = (|V i| + dV i) * wid i + dV i * |U i| + 1 / 100000000
  ed : d = 1 / 100000000 + R 0 * A
  et : t = e n + A * exp (-R n)
  first : 0 < a ∧ 1 ≤ c ∧ 0 < R 0 ∧ d ≤ 1 / 2 ∧ |U 0 - R 0| + R 0 * d ≤ e 0 ∧ |P 0 - 1| + d ≤ f 0 ∧
    a * (1 + d) ^ 2 * R 0 ^ 2 / 2 ≤ M 0 ∧ 3 / 2 * a * (1 + d) ^ 6 * Z ≤ exp (-(c * R 0)) ^ 2 * (1 - d) ^ 8
  cell : ∀ i, i < n → R i < R (i + 1) ∧
    |P (i + 1) - P i + (R (i + 1) - R i) * (V i * U i)| + f i + (R (i + 1) - R i) * rad i ≤ f (i + 1) ∧
    |U (i + 1) - U i - (R (i + 1) - R i) * P i| + e i
      + (R (i + 1) - R i) * (f i + (R (i + 1) - R i) * (|V i * U i| + rad i)) ≤ e (i + 1) ∧
    M i + (R (i + 1) - R i) * (a * exp (-(c * R i)) / R i * (U i + wid i) ^ 2) ≤ M (i + 1) ∧
    min (R (i + 1)) 1 / 100 ≤ U i - wid i ∧
    profile (M (i + 1)) (Z - M i) ≤ a * exp (-(c * R (i + 1))) / R (i + 1) * (U i - wid i) ^ 4
  last : 1 / 100 ≤ U n - t ∧ M n + a * exp (-(c * R n)) / R n * (U n + t) ^ 2 ≤ Z ∧
    12 * (a * exp (-(c * R n)) / R n) * (U n + t) ^ 6 * Z ≤ (U n - t) ^ 8

variable {g ε A w a c Z d t : ℝ} {φ p : ℝ → ℝ} {n : ℕ} {R U P e f M wid V dV rad : ℕ → ℝ}

lemma Crit.step (C : Crit g ε A φ p w) (hε : ε ≤ 1 / 100000000) (hg : 0 < g)
    {r r' U P e f wid V dV rad : ℝ} (r0 : 0 < r) (hr : r < r') (hU : |r * φ r - U| ≤ e) (hP : |p r - P| ≤ f)
    (ewid : wid = e + (r' - r) * (|P| + f + (r' - r) * (A * exp (-r)))) (eV : V = g * (v r / r))
    (edV : dV = g * ((r' - r) * (exp (-r) / r * (1 + |wavenumber| + 1 / r))))
    (erad : rad = (|V| + dV) * wid + dV * |U| + 1 / 100000000) :
    (∀ s, r ≤ s → s ≤ r' → |s * φ s - U| ≤ wid) ∧
    |p r' - P + (r' - r) * (V * U)| ≤ f + (r' - r) * rad ∧
    |r' * φ r' - U - (r' - r) * P| ≤ e + (r' - r) * (f + (r' - r) * (|V * U| + rad)) := by
  have A0 := C.A0
  --> A0 : 0 < A
  have cu : Continuous fun r => r * φ r := continuous_id.mul C.cφ
  have lip : ∀ {F F' : ℝ → ℝ} {K : ℝ}, Continuous F → (∀ x, 0 < x → HasDerivAt F (F' x) x) →
      (∀ s, r ≤ s → s ≤ r' → |F' s| ≤ K) → ∀ s, r ≤ s → s ≤ r' → |F s - F r| ≤ (r' - r) * K := by
    intro F F' K c d h s h1 h2
    --> F F' : ℝ → ℝ;  K : ℝ;  c : Continuous F;  d : ∀ (x : ℝ), 0 < x → HasDerivAt F (F' x) x
    --> h : ∀ (s : ℝ), r ≤ s → s ≤ r' → |F' s| ≤ K;  s : ℝ;  h1 : r ≤ s;  h2 : s ≤ r'
    have := cmp_lin 0 K r0.le h1 c d fun x a b => by simpa using h x a.le (b.le.trans h2)
    --> this : |F s - F r - (s - r) * 0| ≤ (s - r) * K
    rw [mul_zero, sub_zero] at this
    --> this : |F s - F r| ≤ (s - r) * K
    have K0 := (abs_nonneg _).trans (h s h1 h2)
    --> K0 : 0 ≤ K
    exact this.trans (by gcongr)
  have h1 := lip (K := A * exp (-r)) C.cp C.dp fun s h _ => (C.bq s).trans (by gcongr)
  --> h1 : ∀ (s : ℝ), r ≤ s → s ≤ r' → |p s - p r| ≤ (r' - r) * (A * rexp (-r))
  have h2 := lip (K := |P| + f + (r' - r) * (A * exp (-r))) cu C.du fun s a b => by
    --> s : ℝ;  a : r ≤ s;  b : s ≤ r'  ⊢ |p s| ≤ |P| + f + (r' - r) * (A * rexp (-r))
    linarith [h1 s a b, abs_sub_abs_le_abs_sub (p s) (p r), abs_sub_abs_le_abs_sub (p r) P]
  --> h2 : ∀ (s : ℝ), r ≤ s → s ≤ r' → |s * φ s - r * φ r| ≤ (r' - r) * (|P| + f + (r' - r) * (A * rexp (-r)))
  have h3 : ∀ s, r ≤ s → s ≤ r' → |s * φ s - U| ≤ wid := fun s a b => by
    --> s : ℝ;  a : r ≤ s;  b : s ≤ r'  ⊢ |s * φ s - U| ≤ wid
    linarith [h2 s a b, abs_sub_le (s * φ s) (r * φ r) U]
  have h4 : ∀ s, r ≤ s → s ≤ r' → |-((g * φ s + w) * v s) - -(V * U)| ≤ rad := fun s a b => by
    --> s : ℝ;  a : r ≤ s;  b : s ≤ r'  ⊢ |-((g * φ s + w) * v s) - -(V * U)| ≤ rad
    have s0 := r0.trans_le a
    --> s0 : 0 < s
    have v1 : |g * (v s / s) - V| ≤ dV := by
      rw [eV, edV, ← mul_sub, abs_mul, abs_of_pos hg]
      --> ⊢ g * |v s / s - v r / r| ≤ g * ((r' - r) * (rexp (-r) / r * (1 + |wavenumber| + 1 / r)))
      gcongr; /-> ⊢ |v s / s - v r / r| ≤ (r' - r) * (rexp (-r) / r * (1 + |wavenumber| + 1 / r)) -/ exact (pot_lip r0 a).trans (by gcongr)
    have v2 : |g * (v s / s)| ≤ |V| + dV := by linarith [abs_sub_abs_le_abs_sub (g * (v s / s)) V]
    have : -((g * φ s + w) * v s) - -(V * U) =
        -(g * (v s / s) * (s * φ s - U) + (g * (v s / s) - V) * U + w * v s) := by field_simp; /-> ⊢ (-((g * φ s + w) * v s) - -(V * U)) * s = -(g * v s * (φ s * s - U) + U * (g * v s - V * s) + w * v s * s) -/ ring
    rw [this, abs_neg, erad]
    --> ⊢ |g * (v s / s) * (s * φ s - U) + (g * (v s / s) - V) * U + w * v s| ≤ (|V| + dV) * wid + dV * |U| + 1 / 100000000
    refine (abs_add_three _ _ _).trans (add_le_add_three ?_ ?_ ?_) <;> rw [abs_mul]
    --> ⊢ |g * (v s / s)| * |s * φ s - U| ≤ (|V| + dV) * wid
    · exact mul_le_mul v2 (h3 s a b) (abs_nonneg _) ((abs_nonneg _).trans v2)
    --> ⊢ |g * (v s / s) - V| * |U| ≤ dV * |U|
    · gcongr
    --> ⊢ |w| * |v s| ≤ 1 / 100000000
    · exact (mul_le_of_le_one_right (abs_nonneg _) ((v_abs s).trans (by simp [s0.le]))).trans (C.bw.trans hε)
  have h5 := lip (K := |V * U| + rad) C.cp C.dp fun s a b => by
    --> s : ℝ;  a : r ≤ s;  b : s ≤ r'  ⊢ |(-((g * φ s + w) * v s))| ≤ |V * U| + rad
    linarith [h4 s a b, abs_sub_abs_le_abs_sub (-((g * φ s + w) * v s)) (-(V * U)), abs_neg (V * U)]
  --> h5 : ∀ (s : ℝ), r ≤ s → s ≤ r' → |p s - p r| ≤ (r' - r) * (|V * U| + rad)
  have h6 := cmp_lin _ _ r0.le hr.le C.cp C.dp fun s a b => h4 s a.le b.le
  --> h6 : |p r' - p r - (r' - r) * -(V * U)| ≤ (r' - r) * rad
  have h7 := cmp_lin P (f + (r' - r) * (|V * U| + rad)) r0.le hr.le cu C.du fun s a b => by
    --> s : ℝ;  a : r < s;  b : s < r'  ⊢ |p s - P| ≤ f + (r' - r) * (|V * U| + rad)
    linarith [h5 s a.le b.le, abs_sub_le (p s) (p r) P]
  --> h7 : |r' * φ r' - r * φ r - (r' - r) * P| ≤ (r' - r) * (f + (r' - r) * (|V * U| + rad))
  refine ⟨h3, ?_, ?_⟩ <;> rw [abs_le] at hU hP h6 h7 ⊢ <;> constructor <;> linarith

lemma Crit.start (C : Crit g ε A φ p w) (hε : ε ≤ 1 / 100000000) {r r0 : ℝ} (h0 : 0 ≤ r) (h1 : r ≤ r0)
    (ed : d = 1 / 100000000 + r0 * A) : |p r - 1| ≤ d ∧ |r * φ r - r| ≤ r * d := by
  have A0 := C.A0
  --> A0 : 0 < A
  have h : ∀ s, 0 ≤ s → s ≤ r0 → |p s - 1| ≤ d := fun s a b => by
    --> s : ℝ;  a : 0 ≤ s;  b : s ≤ r0  ⊢ |p s - 1| ≤ d
    have := cmp_lin 0 A le_rfl a C.cp C.dp fun x hx _ => by
      --> x : ℝ;  hx : 0 < x;  x✝ : x < s  ⊢ |-((g * φ x + w) * v x) - 0| ≤ A
      rw [sub_zero]; /-> ⊢ |(-((g * φ x + w) * v x))| ≤ A -/ exact (C.bq x).trans (mul_le_of_le_one_right A0.le (by simp [hx.le]))
    --> this : |p s - p 0 - (s - 0) * 0| ≤ (s - 0) * A
    simp only [mul_zero, sub_zero] at this
    --> this : |p s - p 0| ≤ s * A
    nlinarith [abs_sub_le (p s) (p 0) 1, C.p0]
  refine ⟨h r h0 h1, ?_⟩
  --> ⊢ |r * φ r - r| ≤ r * d
  simpa using cmp_lin (f := fun r => r * φ r) 1 d le_rfl h0 (continuous_id.mul C.cφ) C.du
    fun s a b => h s a.le (b.le.trans h1)

lemma locate (R : ℕ → ℝ) (r : ℝ) (n : ℕ) : r ≤ R 0 ∨ (∃ i < n, R i ≤ r ∧ r ≤ R (i + 1)) ∨ R n ≤ r := by
  induction n with
  --> ⊢ r ≤ R 0 ∨ (∃ i < 0, R i ≤ r ∧ r ≤ R (i + 1)) ∨ R 0 ≤ r
  | zero => rcases le_total r (R 0) with h | h <;> simp [h]
  | succ n ih =>
    --> ih : r ≤ R 0 ∨ (∃ i < n, R i ≤ r ∧ r ≤ R (i + 1)) ∨ R n ≤ r
    --> ⊢ r ≤ R 0 ∨ (∃ i < n + 1, R i ≤ r ∧ r ≤ R (i + 1)) ∨ R (n + 1) ≤ r
    rcases ih with h | ⟨i, hi, h⟩ | h
    --> h : r ≤ R 0
    · exact .inl h
    --> i : ℕ;  hi : i < n;  h : R i ≤ r ∧ r ≤ R (i + 1)
    · exact .inr (.inl ⟨i, by omega, h⟩)
    --> h : R n ≤ r
    · rcases le_total r (R (n + 1)) with h' | h'
      --> h' : r ≤ R (n + 1)
      exacts [.inr (.inl ⟨n, by omega, h, h'⟩), .inr (.inr h')]

set_option maxHeartbeats 1000000 in
theorem Crit.weight (C : Crit g ε A φ p w) (hε : ε ≤ 1 / 100000000) (hg : 0 < g)
    (G : Grid wavenumber g A a c Z d t n R U P e f M wid V dV rad) :
    (∀ r, 0 < r → min r 1 / 100 ≤ r * φ r) ∧ ∀ b, Weight φ p (fun r => -((g * φ r + w) * v r))
      (fun r => a * exp (-(c * r)) * r * φ r ^ 2) b (∫ r in (0:ℝ)..b, a * exp (-(c * r)) * r * φ r ^ 2) := by
  obtain ⟨a0, hc, R0, d1, s1, s2, s3, s4⟩ := G.first
  --> a0 : 0 < a;  hc : 1 ≤ c;  R0 : 0 < R 0;  d1 : d ≤ 1 / 2;  s1 : |U 0 - R 0| + R 0 * d ≤ e 0
  --> s2 : |P 0 - 1| + d ≤ f 0;  s3 : a * (1 + d) ^ 2 * R 0 ^ 2 / 2 ≤ M 0
  --> s4 : 3 / 2 * a * (1 + d) ^ 6 * Z ≤ rexp (-(c * R 0)) ^ 2 * (1 - d) ^ 8
  have c0 : 0 < c := by linarith
  obtain ⟨l1, l2, l3⟩ := G.last
  --> l1 : 1 / 100 ≤ U n - t;  l2 : M n + a * rexp (-(c * R n)) / R n * (U n + t) ^ 2 ≤ Z
  --> l3 : 12 * (a * rexp (-(c * R n)) / R n) * (U n + t) ^ 6 * Z ≤ (U n - t) ^ 8
  have cφ := C.cφ
  --> cφ : Continuous φ
  have node : ∀ i ≤ n, 0 < R i ∧ |R i * φ (R i) - U i| ≤ e i ∧ |p (R i) - P i| ≤ f i := by
    intro i
    --> i : ℕ  ⊢ i ≤ n → 0 < R i ∧ |R i * φ (R i) - U i| ≤ e i ∧ |p (R i) - P i| ≤ f i
    induction i with
    | zero =>
      --> ⊢ 0 ≤ n → 0 < R 0 ∧ |R 0 * φ (R 0) - U 0| ≤ e 0 ∧ |p (R 0) - P 0| ≤ f 0
      obtain ⟨h1, h2⟩ := C.start hε R0.le le_rfl G.ed
      --> h1 : |p (R 0) - 1| ≤ d;  h2 : |R 0 * φ (R 0) - R 0| ≤ R 0 * d
      rw [abs_sub_comm] at s1 s2
      --> s1 : |R 0 - U 0| + R 0 * d ≤ e 0;  s2 : |1 - P 0| + d ≤ f 0
      exact fun _ => ⟨R0, by linarith [abs_sub_le (R 0 * φ (R 0)) (R 0) (U 0)],
        by linarith [abs_sub_le (p (R 0)) 1 (P 0)]⟩
    | succ i ih =>
      --> ih : i ≤ n → 0 < R i ∧ |R i * φ (R i) - U i| ≤ e i ∧ |p (R i) - P i| ≤ f i
      --> ⊢ i + 1 ≤ n → 0 < R (i + 1) ∧ |R (i + 1) * φ (R (i + 1)) - U (i + 1)| ≤ e (i + 1) ∧ |p (R (i + 1)) - P (i + 1)| ≤ f (i + 1)
      intro hi
      --> hi : i + 1 ≤ n
      obtain ⟨r0, hU, hP⟩ := ih (by omega)
      --> r0 : 0 < R i;  hU : |R i * φ (R i) - U i| ≤ e i;  hP : |p (R i) - P i| ≤ f i
      obtain ⟨c1, c2, c3, -⟩ := G.cell i hi
      --> c1 : R i < R (i + 1)
      --> c2 : |P (i + 1) - P i + (R (i + 1) - R i) * (V i * U i)| + f i + (R (i + 1) - R i) * rad i ≤ f (i + 1)
      --> c3 : |U (i + 1) - U i - (R (i + 1) - R i) * P i| + e i + (R (i + 1) - R i) * (f i + (R (i + 1) - R i) * (|V i * U i| + rad i)) ≤ e (i + 1)
      obtain ⟨-, h1, h2⟩ := C.step hε hg r0 c1 hU hP (G.ewid i) (G.eV i) (G.edV i) (G.erad i)
      --> h1 : |p (R (i + 1)) - P i + (R (i + 1) - R i) * (V i * U i)| ≤ f i + (R (i + 1) - R i) * rad i
      --> h2 : |R (i + 1) * φ (R (i + 1)) - U i - (R (i + 1) - R i) * P i| ≤ e i + (R (i + 1) - R i) * (f i + (R (i + 1) - R i) * (|V i * U i| + rad i))
      refine ⟨r0.trans c1, ?_, ?_⟩
      --> ⊢ |R (i + 1) * φ (R (i + 1)) - U (i + 1)| ≤ e (i + 1)
      · have := abs_sub (R (i + 1) * φ (R (i + 1)) - U i - (R (i + 1) - R i) * P i)
          (U (i + 1) - U i - (R (i + 1) - R i) * P i)
        --> this : |R (i + 1) * φ (R (i + 1)) - U i - (R (i + 1) - R i) * P i - (U (i + 1) - U i - (R (i + 1) - R i) * P i)| ≤ |R (i + 1) * φ (R (i + 1)) - U i - (R (i + 1) - R i) * P i| + |U (i + 1) - U i - (R (i + 1) - R i) * P i|
        rw [sub_sub_sub_cancel_right, sub_sub_sub_cancel_right] at this; /-> this : |R (i + 1) * φ (R (i + 1)) - U (i + 1)| ≤ … -/ linarith
      --> ⊢ |p (R (i + 1)) - P (i + 1)| ≤ f (i + 1)
      · have := abs_sub (p (R (i + 1)) - P i + (R (i + 1) - R i) * (V i * U i))
          (P (i + 1) - P i + (R (i + 1) - R i) * (V i * U i))
        --> this : |p (R (i + 1)) - P i + (R (i + 1) - R i) * (V i * U i) - (P (i + 1) - P i + (R (i + 1) - R i) * (V i * U i))| ≤ |p (R (i + 1)) - P i + (R (i + 1) - R i) * (V i * U i)| + |P (i + 1) - P i + (R (i + 1) - R i) * (V i * U i)|
        rw [add_sub_add_right_eq_sub, sub_sub_sub_cancel_right] at this; /-> this : |p (R (i + 1)) - P (i + 1)| ≤ … -/ linarith
  have Rn := (node n le_rfl).1
  --> Rn : 0 < R n
  have u1 : ∀ r, 0 < r → r ≤ R 0 → 1 - d ≤ φ r ∧ φ r ≤ 1 + d := fun r h0 h1 => by
    --> r : ℝ;  h0 : 0 < r;  h1 : r ≤ R 0  ⊢ 1 - d ≤ φ r ∧ φ r ≤ 1 + d
    have := abs_le.1 (C.start hε h0.le h1 G.ed).2
    --> this : -(r * d) ≤ r * φ r - r ∧ r * φ r - r ≤ r * d
    constructor <;> refine le_of_mul_le_mul_left ?_ h0 <;> linarith
  have u2 : ∀ i < n, ∀ r, R i ≤ r → r ≤ R (i + 1) → U i - wid i ≤ r * φ r ∧ r * φ r ≤ U i + wid i := by
    intro i hi r h0 h1
    --> i : ℕ;  hi : i < n;  r : ℝ;  h0 : R i ≤ r;  h1 : r ≤ R (i + 1)
    obtain ⟨r0, hU, hP⟩ := node i hi.le
    --> r0 : 0 < R i;  hU : |R i * φ (R i) - U i| ≤ e i;  hP : |p (R i) - P i| ≤ f i
    have := abs_le.1 ((C.step hε hg r0 (G.cell i hi).1 hU hP (G.ewid i) (G.eV i) (G.edV i) (G.erad i)).1 r h0 h1)
    --> this : -wid i ≤ r * φ r - U i ∧ r * φ r - U i ≤ wid i
    constructor <;> linarith
  have u3 : ∀ r, R n ≤ r → U n - t ≤ r * φ r ∧ r * φ r ≤ U n + t := fun r h => by
    --> r : ℝ;  h : R n ≤ r  ⊢ U n - t ≤ r * φ r ∧ r * φ r ≤ U n + t
    have h1 := abs_le.1 (cmp_exp (f := fun r => r * φ r) A C.A0.le Rn.le h (by fun_prop) C.du
      fun s hs _ => C.bp s (by linarith))
    --> h1 : -(A * rexp (-R n)) ≤ r * φ r - R n * φ (R n) ∧ r * φ r - R n * φ (R n) ≤ A * rexp (-R n)
    have h2 := abs_le.1 (node n le_rfl).2.1
    --> h2 : -e n ≤ R n * φ (R n) - U n ∧ R n * φ (R n) - U n ≤ e n
    constructor <;> linarith [G.et]
  have low : ∀ r, 0 < r → min r 1 / 100 ≤ r * φ r := fun r r0 => by
    --> r : ℝ;  r0 : 0 < r  ⊢ min r 1 / 100 ≤ r * φ r
    rcases locate R r n with h | ⟨i, hi, h, h'⟩ | h
    --> h : r ≤ R 0
    · linarith [min_le_left r 1, mul_le_mul_of_nonneg_left (show 1 / 2 ≤ φ r by linarith [u1 r r0 h]) r0.le]
    --> i : ℕ;  hi : i < n;  h : R i ≤ r;  h' : r ≤ R (i + 1)
    · linarith [min_le_min_right 1 h', u2 i hi r h h', (G.cell i hi).2.2.2.2.1]
    --> h : R n ≤ r
    · linarith [min_le_right r 1, u3 r h]
  have φpos : ∀ r, 0 < φ r := fun r => (le_or_gt r 0).elim (C.φ0 r) fun r0 =>
    pos_of_mul_pos_right (lt_of_lt_of_le (by positivity) (low r r0)) r0.le
  have cρ : Continuous fun r => a * exp (-(c * r)) * r * φ r ^ 2 := by fun_prop
  have ρpos : ∀ r, 0 < r → 0 < a * exp (-(c * r)) * r * φ r ^ 2 := fun r _ => by have := φpos r; /-> r : ℝ;  x✝ : 0 < r;  this : 0 < φ r  ⊢ 0 < a * rexp (-(c * r)) * r * φ r ^ 2 -/ positivity
  refine ⟨low, fun b => ⟨cφ, C.cp, cρ, φpos, ρpos, C.du, C.dp, le_rfl, fun r r0 rb => ?_⟩⟩
  --> b r : ℝ;  r0 : 0 < r;  rb : r < b
  --> ⊢ profile (∫ (s : ℝ) in 0..r, a * rexp (-(c * s)) * s * φ s ^ 2) (… - ∫ (s : ℝ) in 0..r, a * rexp (-(c * s)) * s * φ s ^ 2) ≤ a * rexp (-(c * r)) * r * φ r ^ 2 * (r * φ r) ^ 2
  obtain ⟨m, em⟩ : ∃ m : ℝ → ℝ, ∀ x, ∫ r in (0:ℝ)..x, a * exp (-(c * r)) * r * φ r ^ 2 = m x := ⟨_, fun _ => rfl⟩
  have dm := d_prim cρ
  --> dm : ∀ (r : ℝ), HasDerivAt (fun r => ∫ (s : ℝ) in 0..r, a * rexp (-(c * s)) * s * φ s ^ 2) (a * rexp (-(c * r)) * r * φ r ^ 2) r
  have mlt := @prim_lt _ cρ ρpos
  --> mlt : ∀ {a_1 b : ℝ}, 0 ≤ a_1 → a_1 < b → ∫ (r : ℝ) in 0..a_1, a * rexp (-(c * r)) * r * φ r ^ 2 < ∫ (r : ℝ) in 0..b, a * rexp (-(c * r)) * r * φ r ^ 2
  have mle := @prim_le _ cρ fun r hr => (ρpos r hr).le
  --> mle : ∀ {a_1 b : ℝ}, 0 ≤ a_1 → a_1 ≤ b → ∫ (r : ℝ) in 0..a_1, a * rexp (-(c * r)) * r * φ r ^ 2 ≤ ∫ (r : ℝ) in 0..b, a * rexp (-(c * r)) * r * φ r ^ 2
  have m0 : m 0 = 0 := by simp [← em]
  simp only [em] at dm mlt mle ⊢
  --> dm : ∀ (r : ℝ), HasDerivAt (fun r => m r) (a * rexp (-(c * r)) * r * φ r ^ 2) r
  --> mlt : ∀ {a b : ℝ}, 0 ≤ a → a < b → m a < m b;  mle : ∀ {a b : ℝ}, 0 ≤ a → a ≤ b → m a ≤ m b
  --> ⊢ profile (m r) (m b - m r) ≤ a * rexp (-(c * r)) * r * φ r ^ 2 * (r * φ r) ^ 2
  have cm := cont_of_d dm
  --> cm : Continuous fun r => m r
  have eρ : ∀ r, 0 < r → a * exp (-(c * r)) * r * φ r ^ 2 = a * exp (-(c * r)) / r * (r * φ r) ^ 2 := fun r _ => by field_simp
  have m1 : ∀ r, 0 ≤ r → r ≤ R 0 → m r ≤ a * (1 + d) ^ 2 * r ^ 2 / 2 := fun r h0 h1 => by
    --> r0 : 0 < r✝;  rb : r✝ < b;  h0 : 0 ≤ r;  h1 : r ≤ R 0  ⊢ m r ≤ a * (1 + d) ^ 2 * r ^ 2 / 2
    have := cmp le_rfl h0 cm (fun r _ => dm r)
      (fun r => ((hasDerivAt_pow 2 r).const_mul (a * (1 + d) ^ 2)).div_const 2) fun s s0 s1 => by
        --> s : ℝ;  s0 : 0 < s;  s1 : s < r
        --> ⊢ |a * rexp (-(c * s)) * s * φ s ^ 2| ≤ a * (1 + d) ^ 2 * (↑2 * s ^ (2 - 1)) / 2
        rw [abs_of_pos (ρpos s s0)]
        --> ⊢ a * rexp (-(c * s)) * s * φ s ^ 2 ≤ a * (1 + d) ^ 2 * (↑2 * s ^ (2 - 1)) / 2
        have := φpos s
        --> this : 0 < φ s
        calc _ ≤ a * 1 * s * (1 + d) ^ 2 := by
              gcongr
              --> ⊢ rexp (-(c * s)) ≤ 1
              exacts [by simp [(mul_pos c0 s0).le], (u1 s s0 (by linarith)).2]
          _ = _ := by push_cast; /-> ⊢ a * 1 * s * (1 + d) ^ 2 = a * (1 + d) ^ 2 * (2 * s ^ 1) / 2 -/ ring
    --> this : |m r - m 0| ≤ a * (1 + d) ^ 2 * r ^ 2 / 2 - a * (1 + d) ^ 2 * 0 ^ 2 / 2
    linarith [abs_le.1 this]
  have m2 : ∀ i < n, m (R (i + 1)) - m (R i) ≤ M (i + 1) - M i := fun i hi => by
    --> i : ℕ;  hi : i < n  ⊢ m (R (i + 1)) - m (R i) ≤ M (i + 1) - M i
    have r0 := (node i hi.le).1
    --> r0 : 0 < R i
    obtain ⟨c1, -, -, c2, -⟩ := G.cell i hi
    --> c1 : R i < R (i + 1)
    --> c2 : M i + (R (i + 1) - R i) * (a * rexp (-(c * R i)) / R i * (U i + wid i) ^ 2) ≤ M (i + 1)
    have := cmp_lin 0 (a * exp (-(c * R i)) / R i * (U i + wid i) ^ 2) r0.le c1.le cm (fun r _ => dm r) fun s h0 h1 => by
      --> s : ℝ;  h0 : R i < s;  h1 : s < R (i + 1)
      --> ⊢ |a * rexp (-(c * s)) * s * φ s ^ 2 - 0| ≤ a * rexp (-(c * R i)) / R i * (U i + wid i) ^ 2
      have s0 := r0.trans h0
      --> s0 : 0 < s
      have := φpos s
      --> this : 0 < φ s
      rw [sub_zero, abs_of_pos (ρpos s s0), eρ s s0]
      --> ⊢ a * rexp (-(c * s)) / s * (s * φ s) ^ 2 ≤ a * rexp (-(c * R i)) / R i * (U i + wid i) ^ 2
      gcongr; /-> ⊢ s * φ s ≤ U i + wid i -/ exact (u2 i hi s h0.le h1.le).2
    --> this : |m (R (i + 1)) - m (R i) - (R (i + 1) - R i) * 0| ≤ (R (i + 1) - R i) * (a * rexp (-(c * R i)) / R i * (U i + wid i) ^ 2)
    linarith [abs_le.1 this]
  have m3 : ∀ r s, R n ≤ r → r ≤ s → m s - m r ≤ a * exp (-(c * r)) / r * (U n + t) ^ 2 := fun r s h0 h1 => by
    --> r0 : 0 < r✝;  rb : r✝ < b;  s : ℝ;  h0 : R n ≤ r;  h1 : r ≤ s
    --> ⊢ m s - m r ≤ a * rexp (-(c * r)) / r * (U n + t) ^ 2
    have r0 := Rn.trans_le h0
    --> r0 : 0 < r
    have := cmp_exp (a * exp (-(c * r)) * exp r / r * (U n + t) ^ 2) (by positivity) r0.le h1 cm (fun r _ => dm r) fun s h2 _ => by
      --> h1 : r ≤ s✝;  h2 : r < s;  x✝ : s < s✝
      --> ⊢ |a * rexp (-(c * s)) * s * φ s ^ 2| ≤ a * rexp (-(c * r)) * rexp r / r * (U n + t) ^ 2 * rexp (-s)
      have s0 := r0.trans h2
      --> s0 : 0 < s
      have := φpos s
      --> this : 0 < φ s
      rw [abs_of_pos (ρpos s s0), eρ s s0]
      --> ⊢ a * rexp (-(c * s)) / s * (s * φ s) ^ 2 ≤ a * rexp (-(c * r)) * rexp r / r * (U n + t) ^ 2 * rexp (-s)
      have : exp (-(c * s)) ≤ exp (-(c * r)) * exp r * exp (-s) := by rw [← exp_add, ← exp_add, exp_le_exp]; /-> ⊢ -(c * s) ≤ -(c * r) + r + -s -/ nlinarith
      calc _ ≤ a * (exp (-(c * r)) * exp r * exp (-s)) / r * (U n + t) ^ 2 := by gcongr; /-> ⊢ s * φ s ≤ U n + t -/ exact (u3 s (by linarith)).2
        _ = _ := by ring
    --> this : |m s - m r| ≤ a * rexp (-(c * r)) * rexp r / r * (U n + t) ^ 2 * rexp (-r)
    exact (le_abs_self _).trans (this.trans_eq (by rw [exp_neg r]; /-> ⊢ a * rexp (-(c * r)) * rexp r / r * (U n + t) ^ 2 * (rexp r)⁻¹ = a * rexp (-(c * r)) / r * (U n + t) ^ 2 -/ field_simp))
  have chain : ∀ i j, i ≤ j → j ≤ n → m (R j) - m (R i) ≤ M j - M i := fun i j h => by
    --> i j : ℕ;  h : i ≤ j  ⊢ j ≤ n → m (R j) - m (R i) ≤ M j - M i
    induction j, h using Nat.le_induction with
    --> ⊢ i ≤ n → m (R i) - m (R i) ≤ M i - M i
    | base => simp
    --> ih : j ≤ n → m (R j) - m (R i) ≤ M j - M i  ⊢ j + 1 ≤ n → m (R (j + 1)) - m (R i) ≤ M (j + 1) - M i
    | succ j _ ih => intro hj; /-> hj : j + 1 ≤ n -/ linarith [ih (by omega), m2 j hj]
  have m4 : ∀ i ≤ n, m (R i) ≤ M i := fun i hi => by linarith [chain 0 i (by omega) hi, m1 _ R0.le le_rfl]
  have m5 : ∀ i ≤ n, m b - m (R i) ≤ Z - M i := fun i hi => by
    --> i : ℕ;  hi : i ≤ n  ⊢ m b - m (R i) ≤ Z - M i
    linarith [chain i n hi le_rfl, m3 _ _ le_rfl (le_max_left (R n) b), mle (r0.trans rb).le (le_max_right (R n) b)]
  have hM : 0 < m r := m0 ▸ mlt le_rfl r0
  have hN : 0 < m b - m r := sub_pos.2 (mlt r0.le rb)
  have hZ : m r + (m b - m r) ≤ Z := by linarith [m4 n le_rfl, m5 n le_rfl]
  have Z0 : 0 < Z := by linarith
  have φr := φpos r
  --> φr : 0 < φ r
  rcases locate R r n with h | ⟨i, hi, h, h'⟩ | h
  --> h : r ≤ R 0
  · refine le_of_sq_le_sq ((profile_sq hM hN).1.trans ?_) (by positivity)
    --> ⊢ 12 * m r ^ 3 * (m r + (m b - m r)) ≤ (a * rexp (-(c * r)) * r * φ r ^ 2 * (r * φ r) ^ 2) ^ 2
    have : 0 < 1 - d := by linarith
    calc _ ≤ 12 * (a * (1 + d) ^ 2 * r ^ 2 / 2) ^ 3 * Z := by gcongr; /-> ⊢ m r ≤ a * (1 + d) ^ 2 * r ^ 2 / 2 -/ exact m1 r r0.le h
      _ = (a * r ^ 3) ^ 2 * (3 / 2 * a * (1 + d) ^ 6 * Z) := by ring
      _ ≤ (a * r ^ 3) ^ 2 * (exp (-(c * r)) ^ 2 * φ r ^ 8) := by
        refine mul_le_mul_of_nonneg_left (s4.trans ?_) (sq_nonneg _)
        --> ⊢ rexp (-(c * R 0)) ^ 2 * (1 - d) ^ 8 ≤ rexp (-(c * r)) ^ 2 * φ r ^ 8
        gcongr; /-> ⊢ 1 - d ≤ φ r -/ exact (u1 r r0 h).1
      _ = _ := by ring
  --> i : ℕ;  hi : i < n;  h : R i ≤ r;  h' : r ≤ R (i + 1)
  · obtain ⟨-, -, -, -, c1, c2⟩ := G.cell i hi
    --> c1 : min (R (i + 1)) 1 / 100 ≤ U i - wid i
    --> c2 : profile (M (i + 1)) (Z - M i) ≤ a * rexp (-(c * R (i + 1))) / R (i + 1) * (U i - wid i) ^ 4
    have R1 := r0.trans_le h'
    --> R1 : 0 < R (i + 1)
    have : 0 ≤ U i - wid i := le_trans (by positivity) c1
    refine (profile_mono hM hN ((mle r0.le h').trans (m4 _ hi))
      (by linarith [m5 i hi.le, mle (node i hi.le).1.le h])).trans (c2.trans ?_)
    --> ⊢ a * rexp (-(c * R (i + 1))) / R (i + 1) * (U i - wid i) ^ 4 ≤ …
    calc _ ≤ a * exp (-(c * r)) / r * (r * φ r) ^ 4 := by gcongr; /-> ⊢ U i - wid i ≤ r * φ r -/ exact (u2 i hi r h h').1
      _ = _ := by field_simp
  --> h : R n ≤ r
  · refine le_of_sq_le_sq ((profile_sq hM hN).2.trans ?_) (by positivity)
    --> ⊢ 12 * (m b - m r) ^ 3 * (m r + (m b - m r)) ≤ (a * rexp (-(c * r)) * r * φ r ^ 2 * (r * φ r) ^ 2) ^ 2
    have : 0 < U n - t := by linarith
    calc _ ≤ 12 * (a * exp (-(c * r)) / r * (U n + t) ^ 2) ^ 3 * Z := by gcongr; /-> ⊢ m b - m r ≤ a * rexp (-(c * r)) / r * (U n + t) ^ 2 -/ exact m3 r b h rb.le
      _ = (a * exp (-(c * r)) / r) ^ 2 * (12 * (a * exp (-(c * r)) / r) * (U n + t) ^ 6 * Z) := by ring
      _ ≤ (a * exp (-(c * r)) / r) ^ 2 * (r * φ r) ^ 8 := by
        refine mul_le_mul_of_nonneg_left (le_trans (by gcongr) (l3.trans ?_)) (sq_nonneg _)
        --> ⊢ (U n - t) ^ 8 ≤ (r * φ r) ^ 8
        gcongr; /-> ⊢ U n - t ≤ r * φ r -/ exact (u3 r h).1
      _ = _ := by field_simp

/-- **The criterion of Glaser, Martin, Grosse and Thirring, with the optimal weight.**
For wavenumber 0 we take `a = g` and `c = 1`. Then `W = 0`, and Hölder's inequality is applied to the whole potential. -/
theorem Crit.radial (C : Crit g ε A φ p w) (hε : ε ≤ 1 / 100000000) (hg : 0 < g)
    (G : Grid wavenumber g A a c Z d t n R U P e f M wid V dV rad) : Radial (g / (1 + 800 * ε)) := by
  intro F F' b T
  --> F F' : ℝ → ℝ;  b : ℝ;  T : Test F F' b
  --> ⊢ g / (1 + 800 * ε) * ∫ (r : ℝ) in 0..b, r * v r * F r ^ 2 ≤ ∫ (r : ℝ) in 0..b, r ^ 2 * F' r ^ 2
  obtain ⟨low, H⟩ := C.weight hε hg G
  --> low : ∀ (r : ℝ), 0 < r → min r 1 / 100 ≤ r * φ r
  --> H : ∀ (b : ℝ), Weight φ p (fun r => -((g * φ r + w) * v r)) (fun r => a * rexp (-(c * r)) * r * φ r ^ 2) b (∫ (r : ℝ) in 0..b, a * rexp (-(c * r)) * r * φ r ^ 2)
  specialize H b
  --> H : Weight φ p (fun r => -((g * φ r + w) * v r)) (fun r => a * rexp (-(c * r)) * r * φ r ^ 2) b (∫ (r : ℝ) in 0..b, a * rexp (-(c * r)) * r * φ r ^ 2)
  have ε0 := (abs_nonneg _).trans C.bw
  --> ε0 : 0 ≤ ε
  have a0 := G.first.1
  --> a0 : 0 < a
  have cF := cont_of_d T.d
  --> cF : Continuous F
  have hol := holder (V := fun r => a * exp (-(c * r)) * r) T.pos H.cφ H.cρ cF (by fun_prop) H.φpos H.ρpos H.cρ
    (fun r hr => by have := H.φpos r; rw [max_eq_left (by positivity)]; apply le_of_eq; field_simp) le_rfl
  --> hol : ∫ (r : ℝ) in 0..b, a * rexp (-(c * r)) * r * F r ^ 2 ≤ √(∫ (r : ℝ) in 0..b, a * rexp (-(c * r)) * r * φ r ^ 2) * √(∫ (r : ℝ) in 0..b, a * rexp (-(c * r)) * r * φ r ^ 2 / φ r ^ 4 * F r ^ 4)
  have sob := sobolev (W := fun r => a * exp (-(c * r)) * r - g * (r * v r)) (δ := 800 * ε) H T (by positivity)
    (by fun_prop) fun r hr => by
      --> r : ℝ;  hr : 0 < r
      --> ⊢ a * rexp (-(c * r)) * r * φ r ^ 2 + r * φ r * -((g * φ r + w) * v r) ≤ (a * rexp (-(c * r)) * r - g * (r * v r) + 800 * ε / 4) * φ r ^ 2
      have φr := H.φpos r
      --> φr : 0 < φ r
      have h1 : -(w * v r) ≤ ε * exp (-r) :=
        (neg_le_abs _).trans (by rw [abs_mul]; /-> ⊢ |w| * |v r| ≤ ε * rexp (-r) -/ exact mul_le_mul C.bw (v_abs r) (abs_nonneg _) ε0)
      have h2 : r * (r * exp (-r)) ≤ 2 * min r 1 := by
        rw [exp_neg, ← mul_assoc, mul_inv_le_iff₀ (exp_pos r)]
        --> ⊢ r * r ≤ 2 * min r 1 * rexp r
        have := quadratic_le_exp_of_nonneg hr.le
        --> this : 1 + r + r ^ 2 / 2 ≤ rexp r
        rcases min_choice r 1 with h | h <;> rw [h] <;> nlinarith [add_one_le_exp r]
      have h3 : r * exp (-r) ≤ 200 * φ r := le_of_mul_le_mul_left (by linarith [low r hr]) hr
      linarith [mul_le_mul_of_nonneg_left h1 (mul_pos hr φr).le,
        mul_le_mul_of_nonneg_left h3 (mul_nonneg ε0 φr.le)]
  --> sob : √(∫ (r : ℝ) in 0..b, a * rexp (-(c * r)) * r * φ r ^ 2) * √(∫ (r : ℝ) in 0..b, a * rexp (-(c * r)) * r * φ r ^ 2 / φ r ^ 4 * F r ^ 4) ≤ ((1 + 800 * ε) * ∫ (r : ℝ) in 0..b, r ^ 2 * F' r ^ 2) + ∫ (r : ℝ) in 0..b, (a * rexp (-(c * r)) * r - g * (r * v r)) * F r ^ 2
  have := hol.trans sob
  --> this : ∫ (r : ℝ) in 0..b, a * rexp (-(c * r)) * r * F r ^ 2 ≤ ((1 + 800 * ε) * ∫ (r : ℝ) in 0..b, r ^ 2 * F' r ^ 2) + ∫ (r : ℝ) in 0..b, (a * rexp (-(c * r)) * r - g * (r * v r)) * F r ^ 2
  simp only [sub_mul, mul_assoc g] at this
  --> this : … ≤ … + ∫ (r : ℝ) in 0..b, a * rexp (-(c * r)) * r * F r ^ 2 - g * (r * v r * F r ^ 2)
  rw [intervalIntegral.integral_sub (Continuous.intervalIntegrable (by fun_prop) _ _)
    (Continuous.intervalIntegrable (by fun_prop) _ _), intervalIntegral.integral_const_mul] at this
  --> this : … ≤ … + ((∫ (x : ℝ) in 0..b, a * rexp (-(c * x)) * x * F x ^ 2) - g * ∫ (x : ℝ) in 0..b, x * v x * F x ^ 2)
  rw [div_mul_eq_mul_div, div_le_iff₀ (by positivity)]
  --> ⊢ g * ∫ (r : ℝ) in 0..b, r * v r * F r ^ 2 ≤ (∫ (r : ℝ) in 0..b, r ^ 2 * F' r ^ 2) * (1 + 800 * ε)
  linarith

theorem bounds {k s lo hi gap : ℝ} (hk : wavenumber = k) (S : Small g s)
    (G : Grid k g (g * exp g) a c Z d t n R U P e f M wid V dV rad)
    (h : 1 ≤ g ∧ 0 < s ∧ g * s ≤ 1 / 100000000 ∧ 400 * g * (g * s) ≤ gap ∧
      20000 * (g * s * (g * exp g)) * (g / 2 + gap) < gap)
    (hlo : lo ≤ g / 2 - gap) (hhi : g / 2 + gap ≤ hi) : Claim lo ∧ ¬Claim hi := by
  subst hk
  --> G : Grid wavenumber g (g * rexp g) a c Z d t n R U P e f M wid V dV rad
  obtain ⟨g1, s0, hε, h1, h2⟩ := h
  --> g1 : 1 ≤ g;  s0 : 0 < s;  hε : g * s ≤ 1 / 100000000;  h1 : 400 * g * (g * s) ≤ gap
  --> h2 : 20000 * (g * s * (g * rexp g)) * (g / 2 + gap) < gap
  have g0 : 0 < g := by linarith
  have ε0 := mul_pos g0 s0
  --> ε0 : 0 < g * s
  have gap0 : 0 ≤ gap := le_trans (by positivity) h1
  obtain ⟨φ, p, w, C⟩ := exists_crit g1 (by linarith) S
  --> φ p : ℝ → ℝ;  w : ℝ;  C : Crit g (g * s) (g * rexp g) φ p w
  constructor
  --> ⊢ Claim lo
  · refine claim_of_radial (C.radial hε g0 G) (le_trans (b := g - 2 * gap) (by linarith) ?_)
    --> ⊢ g - 2 * gap ≤ g / (1 + 800 * (g * s))
    rw [le_div_iff₀ (by positivity)]
    --> ⊢ (g - 2 * gap) * (1 + 800 * (g * s)) ≤ g
    linarith [mul_nonneg gap0 ε0.le]
  --> ⊢ ¬Claim hi
  · intro hc
    --> hc : Claim hi  ⊢ False
    refine C.not_claim g0 (by simpa using (C.weight hε g0 G).1 1 one_pos) (hi := g / 2 + gap)
      (by positivity) (by linarith) ε0 fun D h0 h1 => hc D h0 (h1.trans_le hhi)

end GMGT
end

/-! ## Wavenumber 0: the slope at infinity, from the Laplace moments of the extremal function -/
noncomputable section
namespace GMGT
open Real Finset

def Ek (K : ℝ) (n : ℕ) (r : ℝ) : ℝ := (r / 2) ^ n / n.factorial * exp (-(K / 2 * r))

def Mo (f : ℝ → ℝ) (K : ℝ) (n : ℕ) : ℝ := ∫ r in Set.Ioi 0, f r * Ek K n r

@[fun_prop] lemma Ek_cont (K : ℝ) (n : ℕ) : Continuous (Ek K n) := by unfold Ek; /-> ⊢ Continuous fun r => (r / 2) ^ n / ↑n.factorial * rexp (-(K / 2 * r)) -/ fun_prop

lemma Ek_int {K : ℝ} (hK : 0 < K) (n : ℕ) : ∫ r in Set.Ioi 0, Ek K n r = 2 / K ^ (n + 1) := by
  have := integral_rpow_mul_exp_neg_mul_Ioi (a := n + 1) (r := K / 2) (by positivity) (by positivity)
  --> this : ∫ (t : ℝ) in Set.Ioi 0, t ^ (↑n + 1 - 1) * rexp (-(K / 2 * t)) = (1 / (K / 2)) ^ (↑n + 1) * Gamma (↑n + 1)
  rw [Gamma_nat_eq_factorial, add_sub_cancel_right, ← Nat.cast_succ] at this
  --> this : ∫ (t : ℝ) in Set.Ioi 0, t ^ ↑n * rexp (-(K / 2 * t)) = (1 / (K / 2)) ^ ↑n.succ * ↑n.factorial
  simp only [rpow_natCast] at this
  --> this : ∫ (t : ℝ) in Set.Ioi 0, t ^ n * rexp (-(K / 2 * t)) = (1 / (K / 2)) ^ n.succ * ↑n.factorial
  have e : ∀ r, Ek K n r = r ^ n * exp (-(K / 2 * r)) / (2 ^ n * n.factorial) := fun r => by
    --> r : ℝ  ⊢ Ek K n r = r ^ n * rexp (-(K / 2 * r)) / (2 ^ n * ↑n.factorial)
    rw [Ek, div_pow]; /-> ⊢ r ^ n / 2 ^ n / ↑n.factorial * rexp (-(K / 2 * r)) = r ^ n * rexp (-(K / 2 * r)) / (2 ^ n * ↑n.factorial) -/ field_simp
  simp only [e]
  --> ⊢ ∫ (r : ℝ) in Set.Ioi 0, r ^ n * rexp (-(K / 2 * r)) / (2 ^ n * ↑n.factorial) = 2 / K ^ (n + 1)
  rw [integral_div, this, one_div_div, div_pow, pow_succ 2]; /-> ⊢ 2 ^ n * 2 / K ^ n.succ * ↑n.factorial / (2 ^ n * ↑n.factorial) = 2 / K ^ (n + 1) -/ field_simp

lemma Ek_integrable {f : ℝ → ℝ} {K P : ℝ} (c : Continuous f) (h : ∀ r, |f r| ≤ P) (hK : 0 < K) (n : ℕ) :
    IntegrableOn (fun r => f r * Ek K n r) (Set.Ioi 0) :=
  (Integrable.of_integral_ne_zero (by rw [Ek_int hK]; positivity)).bdd_mul c.aestronglyMeasurable (.of_forall h)

lemma Mo_norm {f : ℝ → ℝ} {K P : ℝ} (c : Continuous f) (h : ∀ r, |f r| ≤ P) (hK : 0 < K) (n : ℕ) :
    ∫ r in Set.Ioi 0, ‖f r * Ek K n r‖ ≤ 2 * P / K * K⁻¹ ^ n := by
  refine (setIntegral_mono_on (Ek_integrable c h hK n).norm
    (Ek_integrable (f := fun _ => P) continuous_const (fun _ => le_rfl) hK n) measurableSet_Ioi ?_).trans_eq ?_
  --> ⊢ ∀ x ∈ Set.Ioi 0, ‖f x * Ek K n x‖ ≤ P * Ek K n x
  · intro r (hr : 0 < r)
    --> r : ℝ;  hr : 0 < r  ⊢ ‖f r * Ek K n r‖ ≤ P * Ek K n r
    have : 0 ≤ Ek K n r := by unfold Ek; /-> ⊢ 0 ≤ (r / 2) ^ n / ↑n.factorial * rexp (-(K / 2 * r)) -/ positivity
    rw [norm_mul, norm_of_nonneg this]; gcongr; /-> ⊢ ‖f r‖ ≤ P -/ exact h r
  --> ⊢ ∫ (x : ℝ) in Set.Ioi 0, P * Ek K n x = 2 * P / K * K⁻¹ ^ n
  · rw [integral_const_mul, Ek_int hK]; /-> ⊢ P * (2 / K ^ (n + 1)) = 2 * P / K * K⁻¹ ^ n -/ ring

lemma Mo_le {f : ℝ → ℝ} {K P : ℝ} (c : Continuous f) (h : ∀ r, |f r| ≤ P) (hK : 0 < K) (n : ℕ) :
    |Mo f K n| ≤ 2 * P / K * K⁻¹ ^ n :=
  (norm_integral_le_integral_norm (fun r => f r * Ek K n r)).trans (Mo_norm c h hK n)

lemma Mo_taylor {f : ℝ → ℝ} {K P e : ℝ} (c : Continuous f) (h : ∀ r, |f r| ≤ P) (hK : 2 ≤ K) (he : |e| = 1)
    (N : ℕ) : |∑ n ∈ range N, e ^ n * Mo f K n - Mo f (K - e) 0| ≤ 2 * P / K ^ N := by
  have K0 : 0 < K := by linarith
  have P0 := (abs_nonneg _).trans (h 0)
  --> P0 : 0 ≤ P
  have K1 : K⁻¹ < 1 := inv_lt_one_of_one_lt₀ (by linarith)
  have hs := hasSum_integral_of_summable_integral_norm (F := fun n r => e ^ n * (f r * Ek K n r))
    (fun n => (Ek_integrable c h K0 n).const_mul _)
    (Summable.of_nonneg_of_le (fun n => integral_nonneg fun _ => norm_nonneg _)
      (fun n => by simpa [he] using Mo_norm c h K0 n)
      ((summable_geometric_of_lt_one (inv_pos.2 K0).le K1).mul_left (2 * P / K)))
  --> hs : HasSum (fun x => ∫ (a : ℝ) in Set.Ioi 0, e ^ x * (f a * Ek K x a)) (∫ (a : ℝ) in Set.Ioi 0, ∑' (i : ℕ), e ^ i * (f a * Ek K i a))
  have e1 : ∀ r, ∑' n, e ^ n * (f r * Ek K n r) = f r * Ek (K - e) 0 r := fun r => by
    --> r : ℝ  ⊢ ∑' (n : ℕ), e ^ n * (f r * Ek K n r) = f r * Ek (K - e) 0 r
    have := ((NormedSpace.expSeries_div_hasSum_exp (e * (r / 2))).mul_right (exp (-(K / 2 * r)))).mul_left (f r)
    --> this : HasSum (fun i => f r * ((e * (r / 2)) ^ i / ↑i.factorial * rexp (-(K / 2 * r)))) (f r * (NormedSpace.exp (e * (r / 2)) * rexp (-(K / 2 * r))))
    rw [← exp_eq_exp_ℝ, ← exp_add] at this
    --> this : HasSum … (f r * rexp (e * (r / 2) + -(K / 2 * r)))
    refine (tsum_congr fun n => ?_).trans (this.tsum_eq.trans ?_)
    --> n : ℕ  ⊢ e ^ n * (f r * Ek K n r) = f r * ((e * (r / 2)) ^ n / ↑n.factorial * rexp (-(K / 2 * r)))
    · rw [Ek, mul_pow]; /-> ⊢ e ^ n * (f r * ((r / 2) ^ n / ↑n.factorial * rexp (-(K / 2 * r)))) = f r * (e ^ n * (r / 2) ^ n / ↑n.factorial * rexp (-(K / 2 * r))) -/ ring
    --> ⊢ f r * rexp (e * (r / 2) + -(K / 2 * r)) = f r * Ek (K - e) 0 r
    · simp only [Ek, pow_zero, Nat.factorial_zero, Nat.cast_one, div_one, one_mul]; congr 2; /-> ⊢ e * (r / 2) + -(K / 2 * r) = -((K - e) / 2 * r) -/ ring
  simp only [e1, integral_const_mul] at hs
  --> hs : HasSum (fun x => e ^ x * ∫ (a : ℝ) in Set.Ioi 0, f a * Ek K x a) (∫ (a : ℝ) in Set.Ioi 0, f a * Ek (K - e) 0 a)
  refine (norm_sub_le_of_geometric_bound_of_hasSum (f := fun n => e ^ n * Mo f K n) (C := 2 * P / K) K1
    (fun n => by simpa [he] using Mo_le c h K0 n) hs N).trans ?_
  --> ⊢ 2 * P / K * K⁻¹ ^ N / (1 - K⁻¹) ≤ 2 * P / K ^ N
  have : 0 < K - 1 := by linarith
  calc _ = 2 * P / K ^ N / (K - 1) := by rw [inv_pow]; /-> ⊢ 2 * P / K * (K ^ N)⁻¹ / (1 - K⁻¹) = 2 * P / K ^ N / (K - 1) -/ field_simp
    _ ≤ _ := div_le_self (by positivity) (by linarith)

lemma parts {F F' : ℝ → ℝ} (c : Continuous F) (d : ∀ r, 0 < r → HasDerivAt F (F' r) r)
    (i : IntegrableOn F (Set.Ioi 0)) (i' : IntegrableOn F' (Set.Ioi 0)) : ∫ r in Set.Ioi 0, F' r = -F 0 := by
  rw [integral_Ioi_of_hasDerivAt_of_tendsto c.continuousWithinAt d i'
    (tendsto_zero_of_hasDerivAt_of_integrableOn_Ioi d i' i), zero_sub]

lemma parts3 {F f g h : ℝ → ℝ} (a b c : ℝ) (cF : Continuous F) (iF : IntegrableOn F (Set.Ioi 0))
    (i1 : IntegrableOn f (Set.Ioi 0)) (i2 : IntegrableOn g (Set.Ioi 0)) (i3 : IntegrableOn h (Set.Ioi 0))
    (d : ∀ r, 0 < r → HasDerivAt F (a * f r + b * g r + c * h r) r) :
    a * (∫ r in Set.Ioi 0, f r) + b * (∫ r in Set.Ioi 0, g r) + c * (∫ r in Set.Ioi 0, h r) = -F 0 := by
  rw [← parts cF d iF (((i1.const_mul a).add (i2.const_mul b)).add (i3.const_mul c)),
    integral_add ((i1.const_mul a).fun_add (i2.const_mul b)) (i3.const_mul c),
    integral_add (i1.const_mul a) (i2.const_mul b)]
  --> ⊢ … = ((∫ (a_1 : ℝ) in Set.Ioi 0, a * f a_1) + ∫ (a : ℝ) in Set.Ioi 0, b * g a) + ∫ (a : ℝ) in Set.Ioi 0, c * h a
  simp only [integral_const_mul]

lemma Ek_d (K : ℝ) (n : ℕ) (r : ℝ) :
    HasDerivAt (Ek K n) ((if n = 0 then 0 else 1 / 2) * Ek K (n - 1) r - K / 2 * Ek K n r) r := by
  refine (((((hasDerivAt_id' r).div_const 2).fun_pow n).div_const (n.factorial : ℝ)).fun_mul
    ((hasDerivAt_id' r).const_mul (K / 2)).fun_neg.exp).congr_deriv ?_
  --> ⊢ ↑n * (r / 2) ^ (n - 1) * (1 / 2) / ↑n.factorial * rexp (-(K / 2 * r)) + (r / 2) ^ n / ↑n.factorial * (rexp (-(K / 2 * r)) * -(K / 2 * 1)) = … - K / 2 * Ek K n r
  rcases n with _ | n
  --> ⊢ ↑0 * (r / 2) ^ (0 - 1) * (1 / 2) / ↑(Nat.factorial 0) * rexp (-(K / 2 * r)) + (r / 2) ^ 0 / ↑(Nat.factorial 0) * … = (if 0 = 0 then 0 else 1 / 2) * Ek K (0 - 1) r - K / 2 * Ek K 0 r
  · simp [Ek]; /-> ⊢ rexp (-(K / 2 * r)) * (K / 2) = K / 2 * rexp (-(K / 2 * r)) -/ ring
  --> ⊢ ↑(n + 1) * (r / 2) ^ (n + 1 - 1) * (1 / 2) / ↑(n + 1).factorial * rexp (-(K / 2 * r)) + (r / 2) ^ (n + 1) / ↑(n + 1).factorial * … = (if n + 1 = 0 then 0 else 1 / 2) * Ek K (n + 1 - 1) r - K / 2 * Ek K (n + 1) r
  · simp [Ek, Nat.factorial_succ]; field_simp; /-> ⊢ (↑n + 1) * (r / 2) ^ n + -(K * (r / 2) ^ (n + 1)) = (↑n + 1) * (r / 2) ^ n - K * (r / 2) ^ (n + 1) -/ ring

lemma Ek_mul (K : ℝ) (n : ℕ) (r : ℝ) : r * Ek K n r = 2 * (n + 1) * Ek K (n + 1) r := by
  simp [Ek, Nat.factorial_succ, pow_succ]; /-> ⊢ r * ((r / 2) ^ n / ↑n.factorial * rexp (-(K / 2 * r))) = 2 * (↑n + 1) * ((r / 2) ^ n * (r / 2) / ((↑n + 1) * ↑n.factorial) * rexp (-(K / 2 * r))) -/ field_simp

/-- Level `j` has the exponential `exp (-KK j * r / 2)`. -/
def KK (j : ℕ) : ℝ := ((2 * j + 3 : ℕ) : ℝ)

lemma KK_eq (j : ℕ) : KK j = 2 * j + 3 := by simp [KK]

lemma KK_ge (j : ℕ) : 3 ≤ KK j := by simp [KK]

/-- The linear relations between the moments. -/
structure Mom (γ C : ℝ) (μ : ℕ → ℕ → ℝ) (G : ℕ → ℝ) : Prop where
  step : ∀ j (n : ℕ), -γ * μ (j + 1) n =
    KK j ^ 2 * (n + 1) * μ j (n + 1) - 2 * KK j * n * μ j n + (n - 1 : ℕ) * μ j (n - 1)
  bound : ∀ j n, |μ j n| ≤ C / KK j ^ n
  left : ∀ j N, |∑ n ∈ range N, μ j n - G j| ≤ C / KK j ^ N
  right : ∀ j N, |∑ n ∈ range N, (-1) ^ n * μ j n - G (j + 1)| ≤ C / KK j ^ N

theorem Sol.mom {g σ : ℝ} {φ p : ℝ → ℝ} (S : Sol g φ p σ) (hk : wavenumber = 0) (hg : 1 ≤ g) :
    ∃ μ G, Mom (2 * g) (2 * exp g) μ G ∧ σ = -g * G 0 := by
  obtain ⟨cφ, cp, du, dp, p0, -, bφ, bp, tail⟩ := S
  --> cφ : Continuous φ;  cp : Continuous p;  du : ∀ (r : ℝ), 0 < r → HasDerivAt (fun r => r * φ r) (p r) r
  --> dp : ∀ (r : ℝ), 0 < r → HasDerivAt p (-g * v r * φ r) r;  p0 : p 0 = 1
  --> bφ : ∀ (r : ℝ), |φ r| ≤ rexp g;  bp : ∀ (r : ℝ), |p r| ≤ rexp g
  --> tail : ∀ (r : ℝ), 0 ≤ r → |p r - σ| ≤ g * rexp g * rexp (-r)
  simp only [v, hk, zero_mul, cos_zero, mul_one] at dp
  --> dp : ∀ (r : ℝ), 0 < r → HasDerivAt p (-g * rexp (-r) * φ r) r
  have g0 : 0 < g := by linarith
  have iφ := fun K hK => Ek_integrable (K := K) cφ bφ hK
  --> iφ : ∀ (K : ℝ), 0 < K → ∀ (n : ℕ), IntegrableOn (fun r => φ r * Ek K n r) (Set.Ioi 0) volume
  have ip := fun K hK => Ek_integrable (K := K) cp bp hK
  --> ip : ∀ (K : ℝ), 0 < K → ∀ (n : ℕ), IntegrableOn (fun r => p r * Ek K n r) (Set.Ioi 0) volume
  have ha : ∀ K, 0 < K → ∀ n : ℕ, Mo p K n = K * (n + 1) * Mo φ K (n + 1) - n * Mo φ K n := fun K hK n => by
    --> K : ℝ;  hK : 0 < K;  n : ℕ  ⊢ Mo p K n = K * (↑n + 1) * Mo φ K (n + 1) - ↑n * Mo φ K n
    have := parts3 (F := fun r => r * φ r * Ek K n r) 1 n (-K * (n + 1)) (by fun_prop)
      (IntegrableOn.congr_fun ((iφ K hK (n + 1)).const_mul (2 * (n + 1)))
        (fun r _ => by linear_combination -φ r * Ek_mul K n r) measurableSet_Ioi)
      (ip K hK n) (iφ K hK n) (iφ K hK (n + 1)) fun r hr => ((du r hr).fun_mul (Ek_d K n r)).congr_deriv (by
        --> r : ℝ;  hr : 0 < r
        --> ⊢ p r * Ek K n r + r * φ r * ((if n = 0 then 0 else 1 / 2) * Ek K (n - 1) r - K / 2 * Ek K n r) = 1 * (p r * Ek K n r) + ↑n * (φ r * Ek K n r) + -K * (↑n + 1) * (φ r * Ek K (n + 1) r)
        have : r * ((if n = 0 then 0 else 1 / 2) * Ek K (n - 1) r) = n * Ek K n r := by
          rcases n with _ | n
          --> ⊢ r * ((if 0 = 0 then 0 else 1 / 2) * Ek K (0 - 1) r) = ↑0 * Ek K 0 r
          · simp
          --> ⊢ r * ((if n + 1 = 0 then 0 else 1 / 2) * Ek K (n + 1 - 1) r) = ↑(n + 1) * Ek K (n + 1) r
          · simp; /-> ⊢ r * (2⁻¹ * Ek K n r) = (↑n + 1) * Ek K (n + 1) r -/ linear_combination Ek_mul K n r / 2
        linear_combination φ r * this - K / 2 * φ r * Ek_mul K n r)
    --> this : ((1 * ∫ (r : ℝ) in Set.Ioi 0, p r * Ek K n r) + ↑n * ∫ (r : ℝ) in Set.Ioi 0, φ r * Ek K n r) + -K * (↑n + 1) * ∫ (r : ℝ) in Set.Ioi 0, φ r * Ek K (n + 1) r = -(0 * φ 0 * Ek K n 0)
    unfold Mo; /-> ⊢ ∫ (r : ℝ) in Set.Ioi 0, p r * Ek K n r = (K * (↑n + 1) * ∫ (r : ℝ) in Set.Ioi 0, φ r * Ek K (n + 1) r) - ↑n * ∫ (r : ℝ) in Set.Ioi 0, φ r * Ek K n r -/ linarith
  have hb : ∀ K, 0 < K → ∀ n : ℕ, -g * Mo φ (K + 2) n + (if n = 0 then 0 else 1 / 2) * Mo p K (n - 1)
      + -K / 2 * Mo p K n = -(p 0 * Ek K n 0) := fun K hK n =>
    parts3 (F := fun r => p r * Ek K n r) _ _ _ (by fun_prop) (ip K hK n) (iφ _ (by linarith) n) (ip K hK _)
      (ip K hK n) fun r hr => ((dp r hr).fun_mul (Ek_d K n r)).congr_deriv (by
        --> K : ℝ;  hK : 0 < K;  n : ℕ;  r : ℝ;  hr : 0 < r
        --> ⊢ -g * rexp (-r) * φ r * Ek K n r + p r * ((if n = 0 then 0 else 1 / 2) * Ek K (n - 1) r - K / 2 * Ek K n r) = -g * (φ r * Ek (K + 2) n r) + (if n = 0 then 0 else 1 / 2) * (p r * Ek K (n - 1) r) + -K / 2 * (p r * Ek K n r)
        have : Ek (K + 2) n r = Ek K n r * exp (-r) := by rw [Ek, Ek, mul_assoc, ← exp_add]; congr 2; /-> ⊢ -((K + 2) / 2 * r) = -(K / 2 * r) + -r -/ ring
        rw [this]; /-> ⊢ … = -g * (φ r * (Ek K n r * rexp (-r))) + … + -K / 2 * (p r * Ek K n r) -/ ring)
  have h0 : ∀ K, 2 ≤ K → |Mo φ K 0 - 1 / g| ≤ 2 * exp g := fun K hK => by
    --> K : ℝ;  hK : 2 ≤ K  ⊢ |Mo φ K 0 - 1 / g| ≤ 2 * rexp g
    have h1 : |Mo φ K 0| ≤ 2 * exp g / 2 := (Mo_le cφ bφ (by linarith) 0).trans (by rw [pow_zero, mul_one]; /-> ⊢ 2 * rexp g / K ≤ 2 * rexp g / 2 -/ gcongr)
    have h2 : |1 / g| ≤ 1 := by rwa [abs_of_pos (by positivity), div_le_one g0]
    linarith [abs_sub (Mo φ K 0) (1 / g), one_le_exp g0.le]
  have ht : ∀ j N (e : ℝ), |e| = 1 → |∑ n ∈ range N, e ^ n * (Mo φ (KK j) n - if n = 0 then 1 / g else 0)
      - (Mo φ (KK j - e) 0 - 1 / g)| ≤ 2 * exp g / KK j ^ N := fun j N e he => by
    --> j N : ℕ;  e : ℝ;  he : |e| = 1
    --> ⊢ |∑ n ∈ range N, e ^ n * (Mo φ (KK j) n - if n = 0 then 1 / g else 0) - (Mo φ (KK j - e) 0 - 1 / g)| ≤ 2 * rexp g / KK j ^ N
    have := KK_ge j
    --> this : 3 ≤ KK j
    rcases N with _ | N
    --> ⊢ |∑ n ∈ range 0, … - (Mo φ (KK j - e) 0 - 1 / g)| ≤ 2 * rexp g / KK j ^ 0
    · rw [abs_sub_comm]; /-> ⊢ |Mo φ (KK j - e) 0 - 1 / g - …| ≤ 2 * rexp g / KK j ^ 0 -/ simpa using h0 (KK j - e) (by linarith [le_abs_self e])
    --> ⊢ |∑ n ∈ range (N + 1), … - (Mo φ (KK j - e) 0 - 1 / g)| ≤ 2 * rexp g / KK j ^ (N + 1)
    · simpa [mul_sub] using Mo_taylor cφ bφ (K := KK j) (by linarith) he (N + 1)
  refine ⟨fun j n => Mo φ (KK j) n - if n = 0 then 1 / g else 0, fun j => Mo φ (KK j - 1) 0 - 1 / g,
    ⟨fun j n => ?_, fun j n => ?_, fun j N => by simpa only [one_pow, one_mul] using ht j N 1 abs_one, fun j N => ?_⟩, ?_⟩
  --> j n : ℕ
  --> ⊢ -(2 * g) * (Mo φ (KK (j + 1)) n - if n = 0 then 1 / g else 0) = KK j ^ 2 * (↑n + 1) * (Mo φ (KK j) (n + 1) - if n + 1 = 0 then 1 / g else 0) - 2 * KK j * ↑n * (Mo φ (KK j) n - if n = 0 then 1 / g else 0) + ↑(n - 1) * (Mo φ (KK j) (n - 1) - if n - 1 = 0 then 1 / g else 0)
  · have K0 : 0 < KK j := by linarith [KK_ge j]
    have := hb _ K0 n
    --> this : -g * Mo φ (KK j + 2) n + (if n = 0 then 0 else 1 / 2) * Mo p (KK j) (n - 1) + -KK j / 2 * Mo p (KK j) n = -(p 0 * Ek (KK j) n 0)
    rw [ha _ K0, ha _ K0] at this
    --> this : -g * Mo φ (KK j + 2) n + (if n = 0 then 0 else 1 / 2) * (KK j * (↑(n - 1) + 1) * Mo φ (KK j) (n - 1 + 1) - ↑(n - 1) * Mo φ (KK j) (n - 1)) + -KK j / 2 * (KK j * (↑n + 1) * Mo φ (KK j) (n + 1) - ↑n * Mo φ (KK j) n) = -(p 0 * Ek (KK j) n 0)
    rw [show KK (j + 1) = KK j + 2 by simp [KK]; /-> ⊢ 2 * (↑j + 1) + 3 = 2 * ↑j + 3 + 2 -/ ring]
    --> ⊢ -(2 * g) * (Mo φ (KK j + 2) n - if n = 0 then 1 / g else 0) = …
    rcases n with _ | _ | n <;> simp [Ek, p0] at this ⊢ <;> linarith [mul_inv_cancel₀ g0.ne']
  --> j n : ℕ  ⊢ |Mo φ (KK j) n - if n = 0 then 1 / g else 0| ≤ 2 * rexp g / KK j ^ n
  · have := KK_ge j
    --> this : 3 ≤ KK j
    split_ifs with h
    --> h : n = 0  ⊢ |Mo φ (KK j) n - 1 / g| ≤ 2 * rexp g / KK j ^ n
    · simpa [h] using h0 (KK j) (by linarith)
    --> h : ¬n = 0  ⊢ |Mo φ (KK j) n - 0| ≤ 2 * rexp g / KK j ^ n
    · rw [sub_zero]; refine (Mo_le cφ bφ (by linarith) n).trans ?_
      --> ⊢ 2 * rexp g / KK j * (KK j)⁻¹ ^ n ≤ 2 * rexp g / KK j ^ n
      rw [inv_pow, ← div_eq_mul_inv]; gcongr; /-> ⊢ 2 * rexp g / KK j ≤ 2 * rexp g -/ exact div_le_self (by positivity) (by linarith)
  --> j N : ℕ
  --> ⊢ |∑ n ∈ range N, (-1) ^ n * (Mo φ (KK j) n - if n = 0 then 1 / g else 0) - (Mo φ (KK (j + 1) - 1) 0 - 1 / g)| ≤ 2 * rexp g / KK j ^ N
  · rw [show KK (j + 1) - 1 = KK j - -1 by simp [KK]; ring]; /-> ⊢ |… - (Mo φ (KK j - -1) 0 - 1 / g)| ≤ 2 * rexp g / KK j ^ N -/ exact ht j N (-1) (by simp)
  --> ⊢ σ = -g * (fun j => Mo φ (KK j - 1) 0 - 1 / g) 0
  · have lim : Filter.Tendsto p Filter.atTop (nhds σ) := tendsto_sub_nhds_zero_iff.1 <|
      squeeze_zero_norm' ((Filter.eventually_ge_atTop 0).mono tail)
        (by simpa using tendsto_exp_neg_atTop_nhds_zero.const_mul (g * exp g))
    have := integral_Ioi_of_hasDerivAt_of_tendsto cp.continuousWithinAt
      (fun r hr => (dp r hr).congr_deriv (by simp [Ek]; ring)) ((iφ 2 two_pos 0).const_mul (-g)) lim
    --> this : ∫ (x : ℝ) in Set.Ioi 0, -g * (φ x * Ek 2 0 x) = σ - p 0
    rw [integral_const_mul, p0] at this
    --> this : -g * ∫ (a : ℝ) in Set.Ioi 0, φ a * Ek 2 0 a = σ - 1
    simp only [show KK 0 - 1 = 2 by norm_num [KK], Mo, mul_sub, this]; field_simp; /-> ⊢ σ = σ - 1 - -1 -/ ring

/-- The transpose of the relation between one level's moments and the next one's. -/
def up (j : ℕ) (x : ℤ → ℝ) (n : ℤ) : ℝ := n * (2 * KK j * x n - KK j ^ 2 * x (n - 1) - x (n + 1))

variable {γ C : ℝ} {μ : ℕ → ℕ → ℝ} {G : ℕ → ℝ}

lemma Mom.adjoint (M : Mom γ C μ G) (j : ℕ) (x : ℤ → ℝ) (L : ℕ) :
    ∑ n ∈ range (L + 1), up j x n * μ j n = γ * ∑ n ∈ range (L + 1), x n * μ (j + 1) n
      + KK j ^ 2 * x L * (L + 1) * μ j (L + 1) - x (L + 1) * L * μ j L := by
  induction L with
  --> ⊢ ∑ n ∈ range (0 + 1), up j x ↑n * μ j n = γ * ∑ n ∈ range (0 + 1), x ↑n * μ (j + 1) n + KK j ^ 2 * x ↑0 * (↑0 + 1) * μ j (0 + 1) - x (↑0 + 1) * ↑0 * μ j 0
  | zero => have := M.step j 0; simp [up] at this ⊢; /-> this : -(γ * μ (j + 1) 0) = KK j ^ 2 * μ j 1  ⊢ 0 = γ * (x 0 * μ (j + 1) 0) + KK j ^ 2 * x 0 * μ j 1 -/ linear_combination x 0 * this
  | succ L ih =>
    --> ih : ∑ n ∈ range (L + 1), up j x ↑n * μ j n = γ * ∑ n ∈ range (L + 1), x ↑n * μ (j + 1) n + KK j ^ 2 * x ↑L * (↑L + 1) * μ j (L + 1) - x (↑L + 1) * ↑L * μ j L
    --> ⊢ ∑ n ∈ range (L + 1 + 1), up j x ↑n * μ j n = γ * ∑ n ∈ range (L + 1 + 1), x ↑n * μ (j + 1) n + KK j ^ 2 * x ↑(L + 1) * (↑(L + 1) + 1) * μ j (L + 1 + 1) - x (↑(L + 1) + 1) * ↑(L + 1) * μ j (L + 1)
    have := M.step j (L + 1)
    --> this : -γ * μ (j + 1) (L + 1) = KK j ^ 2 * (↑(L + 1) + 1) * μ j (L + 1 + 1) - 2 * KK j * ↑(L + 1) * μ j (L + 1) + ↑(L + 1 - 1) * μ j (L + 1 - 1)
    rw [sum_range_succ, ih, sum_range_succ _ (L + 1), up]
    --> ⊢ γ * ∑ n ∈ range (L + 1), x ↑n * μ (j + 1) n + KK j ^ 2 * x ↑L * (↑L + 1) * μ j (L + 1) - x (↑L + 1) * ↑L * μ j L + ↑↑(L + 1) * (2 * KK j * x ↑(L + 1) - KK j ^ 2 * x (↑(L + 1) - 1) - x (↑(L + 1) + 1)) * μ j (L + 1) = γ * (∑ x_1 ∈ range (L + 1), x ↑x_1 * μ (j + 1) x_1 + x ↑(L + 1) * μ (j + 1) (L + 1)) + … - …
    push_cast at this ⊢
    --> this : -γ * μ (j + 1) (L + 1) = KK j ^ 2 * (↑L + 1 + 1) * μ j (L + 1 + 1) - 2 * KK j * (↑L + 1) * μ j (L + 1) + ↑L * μ j L
    --> ⊢ … + (↑L + 1) * (2 * KK j * x (↑L + 1) - KK j ^ 2 * x (↑L + 1 - 1) - x (↑L + 1 + 1)) * μ j (L + 1) = γ * (∑ n ∈ range (L + 1), x ↑n * μ (j + 1) n + x (↑L + 1) * μ (j + 1) (L + 1)) + KK j ^ 2 * x (↑L + 1) * (↑L + 1 + 1) * μ j (L + 1 + 1) - x (↑L + 1 + 1) * (↑L + 1) * μ j (L + 1)
    simp only [add_sub_cancel_right] at this ⊢
    --> ⊢ … + (↑L + 1) * (2 * KK j * x (↑L + 1) - KK j ^ 2 * x ↑L - x (↑L + 1 + 1)) * μ j (L + 1) = …
    linear_combination x (L + 1) * this

def shifted (pc : ℕ → ℕ → ℕ → ℝ) (s e m : ℕ) : ℝ :=
  ((e : ℝ) - s) * pc s e m + if m = 0 then 0 else pc s e (m - 1)

/-- The recurrence for the polynomial entries of a product of `up`s. -/
structure Poly (j : ℕ) (pc : ℕ → ℕ → ℕ → ℝ) : Prop where
  zero : ∀ i m, pc 0 i m = if i = 0 ∧ m = 0 then 1 else 0
  succ : ∀ s i m, pc (s + 1) i m = 2 * KK (j + s) * (if i < 1 then 0 else shifted pc s (i - 1) m)
    - KK (j + s) * KK (j + s) * shifted pc s i m - if i < 2 then 0 else shifted pc s (i - 2) m

def co (pc : ℕ → ℕ → ℕ → ℝ) (J s i n : ℕ) : ℝ := ∑ m ∈ range (J + 1), pc s i m * (n : ℝ) ^ m

variable {j J : ℕ} {pc : ℕ → ℕ → ℕ → ℝ}

lemma Poly.vanish (P : Poly j pc) (s : ℕ) : ∀ i m, 2 * s < i ∨ s < m → pc s i m = 0 := by
  induction s with
  --> ⊢ ∀ (i m : ℕ), 2 * 0 < i ∨ 0 < m → pc 0 i m = 0
  | zero => intro i m h; /-> i m : ℕ;  h : 2 * 0 < i ∨ 0 < m -/ rw [P.zero, if_neg (by omega)]
  --> ih : ∀ (i m : ℕ), 2 * s < i ∨ s < m → pc s i m = 0
  --> ⊢ ∀ (i m : ℕ), 2 * (s + 1) < i ∨ s + 1 < m → pc (s + 1) i m = 0
  | succ s ih => intro i m h; simp (disch := omega) only [P.succ, shifted, ih]; /-> i m : ℕ;  h : 2 * (s + 1) < i ∨ s + 1 < m  ⊢ ((2 * KK (j + s) * if i < 1 then 0 else (↑(i - 1) - ↑s) * 0 + if m = 0 then 0 else 0) - KK (j + s) * KK (j + s) * ((↑i - ↑s) * 0 + if m = 0 then 0 else 0) - if i < 2 then 0 else (↑(i - 2) - ↑s) * 0 + if m = 0 then 0 else 0) = 0 -/ simp

lemma Poly.compose (P : Poly j pc) {s : ℕ} (hs : s < J) (n : ℕ) (x : ℤ → ℝ) :
    ∑ i ∈ range (2 * (s + 1) + 1), co pc J (s + 1) i n * x (n + i - (s + 1 : ℕ)) =
      ∑ i ∈ range (2 * s + 1), co pc J s i n * up (j + s) x (n + i - s) := by
  obtain ⟨h, eh⟩ : ∃ h : ℕ → ℝ, ∀ e, h e = (n + e - s) * co pc J s e n := ⟨_, fun _ => rfl⟩
  have h1 : ∀ e, ∑ m ∈ range (J + 1), shifted pc s e m * (n : ℝ) ^ m = h e := fun e => by
    --> e : ℕ  ⊢ ∑ m ∈ range (J + 1), shifted pc s e m * ↑n ^ m = h e
    have : ∑ m ∈ range (J + 1), (if m = 0 then 0 else pc s e (m - 1)) * (n : ℝ) ^ m = co pc J s e n * n := by
      rw [sum_range_succ', co, sum_range_succ, P.vanish s e J (.inr hs)]
      --> ⊢ ∑ k ∈ range J, (if k + 1 = 0 then 0 else pc s e (k + 1 - 1)) * ↑n ^ (k + 1) + (if 0 = 0 then 0 else pc s e (0 - 1)) * ↑n ^ 0 = (∑ x ∈ range J, pc s e x * ↑n ^ x + 0 * ↑n ^ J) * ↑n
      simp [sum_mul, pow_succ, mul_assoc]
    simp only [shifted, add_mul, sum_add_distrib, this, mul_assoc, ← mul_sum, eh]
    --> ⊢ (↑e - ↑s) * ∑ i ∈ range (J + 1), pc s e i * ↑n ^ i + co pc J s e n * ↑n = (↑n + ↑e - ↑s) * co pc J s e n
    unfold co; /-> ⊢ … + (∑ m ∈ range (J + 1), pc s e m * ↑n ^ m) * ↑n = (↑n + ↑e - ↑s) * ∑ m ∈ range (J + 1), pc s e m * ↑n ^ m -/ ring
  have h2 : ∀ i, co pc J (s + 1) i n = 2 * KK (j + s) * (if i < 1 then 0 else h (i - 1))
      - KK (j + s) * KK (j + s) * h i - if i < 2 then 0 else h (i - 2) := fun i => by
    --> i : ℕ
    --> ⊢ co pc J (s + 1) i n = (2 * KK (j + s) * if i < 1 then 0 else h (i - 1)) - KK (j + s) * KK (j + s) * h i - if i < 2 then 0 else h (i - 2)
    simp only [co, P.succ, ← h1]
    split_ifs <;> simp [sub_mul, mul_sum, mul_assoc]
  have h3 : ∀ e, 2 * s < e → h e = 0 := fun e he => by simp [eh, co, P.vanish s e _ (.inl he)]
  obtain ⟨y, ey⟩ : ∃ y : ℕ → ℝ, ∀ i : ℕ, x (n + i - (s + 1 : ℕ)) = y i := ⟨_, fun _ => rfl⟩
  have a0 : ∑ i ∈ range (2 * s + 1 + 1 + 1), h i * y i = ∑ i ∈ range (2 * s + 1), h i * y i := by
    rw [sum_range_succ, sum_range_succ, h3 (2 * s + 1) (by omega), h3 (2 * s + 1 + 1) (by omega)]; /-> ⊢ ∑ x ∈ range (2 * s + 1), h x * y x + 0 * y (2 * s + 1) + 0 * y (2 * s + 2) = ∑ i ∈ range (2 * s + 1), h i * y i -/ simp
  have a1 : ∑ i ∈ range (2 * s + 1 + 1 + 1), (if i < 1 then 0 else h (i - 1)) * y i =
      ∑ i ∈ range (2 * s + 1), h i * y (i + 1) := by
    rw [sum_range_succ', sum_range_succ]; /-> ⊢ ∑ x ∈ range (2 * s + 1), (if x + 1 < 1 then 0 else h (x + 1 - 1)) * y (x + 1) + (if 2 * s + 1 + 1 < 1 then 0 else h (2 * s + 1 + 1 - 1)) * y (2 * s + 1 + 1) + (if 0 < 1 then 0 else h (0 - 1)) * y 0 = … -/ simp [h3 (2 * s + 1) (by omega)]
  have a2 : ∑ i ∈ range (2 * s + 1 + 1 + 1), (if i < 2 then 0 else h (i - 2)) * y i =
      ∑ i ∈ range (2 * s + 1), h i * y (i + 2) := by
    rw [sum_range_succ', sum_range_succ']; /-> ⊢ ∑ k ∈ range (2 * s + 1), (if k + 1 + 1 < 2 then 0 else h (k + 1 + 1 - 2)) * y (k + 1 + 1) + (if 0 + 1 < 2 then 0 else h (0 + 1 - 2)) * y (0 + 1) + (if 0 < 2 then 0 else h (0 - 2)) * y 0 = … -/ simp [show ∀ k, ¬ k + 1 + 1 < 2 by omega]
  rw [show 2 * (s + 1) + 1 = 2 * s + 1 + 1 + 1 by ring]
  --> ⊢ ∑ i ∈ range (2 * s + 1 + 1 + 1), … = …
  simp only [ey, h2, sub_mul, sum_sub_distrib, mul_assoc, ← mul_sum, a0, a1, a2]
  --> ⊢ 2 * (KK (j + s) * ∑ i ∈ range (2 * s + 1), h i * y (i + 1)) - KK (j + s) * (KK (j + s) * ∑ i ∈ range (2 * s + 1), h i * y i) - ∑ i ∈ range (2 * s + 1), h i * y (i + 2) = …
  simp only [mul_sum, ← sum_sub_distrib]
  --> ⊢ ∑ x ∈ range (2 * s + 1), (2 * (KK (j + s) * (h x * y (x + 1))) - KK (j + s) * (KK (j + s) * (h x * y x)) - h x * y (x + 2)) = …
  refine sum_congr rfl fun i _ => ?_
  --> i : ℕ;  x✝ : i ∈ range (2 * s + 1)
  --> ⊢ 2 * (KK (j + s) * (h i * y (i + 1))) - KK (j + s) * (KK (j + s) * (h i * y i)) - h i * y (i + 2) = …
  simp only [← ey, eh, up]; push_cast; /-> ⊢ 2 * (KK (j + s) * ((↑n + ↑i - ↑s) * co pc J s i n * x (↑n + (↑i + 1) - (↑s + 1)))) - KK (j + s) * (KK (j + s) * ((↑n + ↑i - ↑s) * co pc J s i n * x (↑n + ↑i - (↑s + 1)))) - (↑n + ↑i - ↑s) * co pc J s i n * x (↑n + (↑i + 2) - (↑s + 1)) = co pc J s i n * ((↑n + ↑i - ↑s) * (2 * KK (j + s) * x (↑n + ↑i - ↑s) - KK (j + s) ^ 2 * x (↑n + ↑i - ↑s - 1) - x (↑n + ↑i - ↑s + 1))) -/ ring_nf

/-- Entry `n` of the row that lies `J` levels above the row `X`, if the levels have the constants `A` and `A'`. -/
def top (pc : ℕ → ℕ → ℕ → ℝ) (J j : ℕ) (X A A' : ℕ → ℝ) (n : ℕ) : ℝ :=
  ∑ i ∈ range (2 * J + 1), co pc J J i n * X (n + i - J) +
    ∑ s ∈ range J, ∑ i ∈ range (2 * s + 1), co pc J s i n * (A (j + s) - (-1) ^ n * (-1) ^ (i + s) * A' (j + s))

lemma abs_sum_le_mul {f : ℕ → ℝ} {n : ℕ} {c : ℝ} (h : ∀ i < n, |f i| ≤ c) : |∑ i ∈ range n, f i| ≤ n * c := by
  simpa using (abs_sum_le_sum_abs _ _).trans (sum_le_sum fun i hi => h i (mem_range.1 hi))

lemma telescope (γ : ℝ) (Φ : ℕ → ℝ) (J : ℕ) : ∑ s ∈ range J, γ ^ s * (Φ s - γ * Φ (s + 1)) = Φ 0 - γ ^ J * Φ J := by
  induction J with
  --> ⊢ ∑ s ∈ range 0, γ ^ s * (Φ s - γ * Φ (s + 1)) = Φ 0 - γ ^ 0 * Φ 0
  | zero => simp
  --> ih : ∑ s ∈ range J, γ ^ s * (Φ s - γ * Φ (s + 1)) = Φ 0 - γ ^ J * Φ J
  --> ⊢ ∑ s ∈ range (J + 1), γ ^ s * (Φ s - γ * Φ (s + 1)) = Φ 0 - γ ^ (J + 1) * Φ (J + 1)
  | succ J ih => rw [sum_range_succ, ih]; /-> ⊢ Φ 0 - γ ^ J * Φ J + γ ^ J * (Φ J - γ * Φ (J + 1)) = Φ 0 - γ ^ (J + 1) * Φ (J + 1) -/ ring

theorem Mom.band (M : Mom γ C μ G) (P : Poly j pc) (γ0 : 0 ≤ γ) (γ4 : γ ≤ 4) (C0 : 0 ≤ C)
    {X A A' z : ℕ → ℝ} {N L : ℕ} {H Hz tol : ℝ} (X0 : ∀ n, N ≤ n → X n = 0) (bX : ∀ n, |X n| ≤ H)
    (bA : ∀ j, |A j| ≤ H ∧ |A' j| ≤ H) (bz : ∀ n, |z n| ≤ Hz) (hL : N + 3 * J + 2 ≤ L)
    (big : H * (((N + 3 * J) * (2 * (j + J) + 2) ^ 2 + 4 : ℕ) : ℝ) ^ J + Hz ≤ tol * KK j ^ (N + J))
    (eq : ∀ n < N + J, |top pc J j X A A' n - z n| ≤ tol * KK j ^ n) :
    |∑ n ∈ range L, z n * μ j n - A j * G j - γ ^ J * (∑ n ∈ range L, X n * μ (j + J) n - A (j + J) * G (j + J))
      - ∑ s ∈ range J, γ ^ s * ((γ * A (j + s + 1) - A' (j + s)) * G (j + s + 1))| ≤ (L + 2 * J) * (C * tol) := by
  have H0 := (abs_nonneg _).trans (bX 0)
  --> H0 : 0 ≤ H
  have Hz0 := (abs_nonneg _).trans (bz 0)
  --> Hz0 : 0 ≤ Hz
  have K1 : ∀ j, 1 ≤ KK j := fun j => by linarith [KK_ge j]
  have K0 : 0 < KK j := by linarith [K1 j]
  push_cast at big
  --> big : H * ((↑N + 3 * ↑J) * (2 * (↑j + ↑J) + 2) ^ 2 + 4) ^ J + Hz ≤ tol * KK j ^ (N + J)
  generalize eQ : ((N : ℝ) + 3 * J) * (2 * (j + J) + 2) ^ 2 + 4 = Q at big
  --> Q : ℝ;  eQ : (↑N + 3 * ↑J) * (2 * (↑j + ↑J) + 2) ^ 2 + 4 = Q
  --> big : H * Q ^ J + Hz ≤ tol * KK j ^ (N + J)
  have Q4 : 4 ≤ Q := eQ ▸ le_add_of_nonneg_left (by positivity)
  have Q1 : 1 ≤ Q := by linarith
  have tol0 : 0 ≤ tol := nonneg_of_mul_nonneg_left (le_trans (by positivity) big) (by positivity)
  let c : ℕ → ℤ → ℝ := fun s n => if n < N + 2 * J then A (j + s) - (-1) ^ n * A' (j + s) else 0
  obtain ⟨x, xJ, xs⟩ : ∃ x : ℕ → ℤ → ℝ, (∀ n, x J n = X n.toNat) ∧ ∀ s < J, ∀ n, x s n = c s n + up (j + s) (x (s + 1)) n := by
    refine ⟨fun s => (J - s).rec (fun n => X n.toNat) fun k y n => c (J - (k + 1)) n + up (j + (J - (k + 1))) y n,
      by simp, fun s hs n => ?_⟩
    --> s : ℕ;  hs : s < J;  n : ℤ
    --> ⊢ (fun s => Nat.rec (motive := fun x => ℤ → ℝ) (fun n => X n.toNat) (fun k y n => c (J - (k + 1)) n + up (j + (J - (k + 1))) y n) (J - s)) s n = c s n + up (j + s) ((fun s => Nat.rec (motive := fun x => ℤ → ℝ) (fun n => X n.toNat) (fun k y n => c (J - (k + 1)) n + up (j + (J - (k + 1))) y n) (J - s)) (s + 1)) n
    simp only [show J - s = J - (s + 1) + 1 by omega, show J - (J - (s + 1) + 1) = s by omega]
  have size : ∀ k s, s + k = J → (∀ n : ℤ, N + 2 * J + k ≤ n → x s n = 0) ∧ ∀ n, 0 ≤ n → |x s n| ≤ H * Q ^ k := by
    intro k
    --> k : ℕ
    --> ⊢ ∀ (s : ℕ), s + k = J → (∀ (n : ℤ), ↑N + 2 * ↑J + ↑k ≤ n → x s n = 0) ∧ ∀ (n : ℤ), 0 ≤ n → |x s n| ≤ H * Q ^ k
    induction k with
    --> ⊢ ∀ (s : ℕ), s + 0 = J → (∀ (n : ℤ), ↑N + 2 * ↑J + ↑0 ≤ n → x s n = 0) ∧ ∀ (n : ℤ), 0 ≤ n → |x s n| ≤ H * Q ^ 0
    | zero => rintro s rfl; exact ⟨fun n hn => (xJ n).trans (X0 _ (by omega)), fun n _ => by
        --> s : ℕ;  hL : N + 3 * (s + 0) + 2 ≤ L
        --> eq : ∀ n < N + (s + 0), |top pc (s + 0) j X A A' n - z n| ≤ tol * KK j ^ n
        --> eQ : (↑N + 3 * ↑(s + 0)) * (2 * (↑j + ↑(s + 0)) + 2) ^ 2 + 4 = Q
        --> big : H * Q ^ (s + 0) + Hz ≤ tol * KK j ^ (N + (s + 0));  xJ : ∀ (n : ℤ), x (s + 0) n = X n.toNat
        --> xs : ∀ s_1 < s + 0, ∀ (n : ℤ), x s_1 n = c s_1 n + up (j + s_1) (x (s_1 + 1)) n;  n : ℤ;  x✝ : 0 ≤ n
        rw [show x s n = _ from xJ n]; /-> ⊢ |X n.toNat| ≤ H * Q ^ 0 -/ simpa using bX _⟩
    | succ k ih =>
      --> ih : ∀ (s : ℕ), s + k = J → (∀ (n : ℤ), ↑N + 2 * ↑J + ↑k ≤ n → x s n = 0) ∧ ∀ (n : ℤ), 0 ≤ n → |x s n| ≤ H * Q ^ k
      --> ⊢ ∀ (s : ℕ), s + (k + 1) = J → (∀ (n : ℤ), ↑N + 2 * ↑J + ↑(k + 1) ≤ n → x s n = 0) ∧ ∀ (n : ℤ), 0 ≤ n → |x s n| ≤ H * Q ^ (k + 1)
      intro s hs
      --> s : ℕ;  hs : s + (k + 1) = J
      obtain ⟨i1, i2⟩ := ih (s + 1) (by omega)
      --> i1 : ∀ (n : ℤ), ↑N + 2 * ↑J + ↑k ≤ n → x (s + 1) n = 0
      --> i2 : ∀ (n : ℤ), 0 ≤ n → |x (s + 1) n| ≤ H * Q ^ k
      have z : ∀ n : ℤ, N + 2 * J + (k + 1 : ℕ) ≤ n → x s n = 0 := fun n hn => by
        --> n : ℤ;  hn : ↑N + 2 * ↑J + ↑(k + 1) ≤ n  ⊢ x s n = 0
        rw [xs s (by omega), up, i1 n (by omega), i1 _ (by omega), i1 _ (by omega)]; simp [c]; /-> ⊢ n < ↑N + 2 * ↑J → A (j + s) - (-1) ^ n * A' (j + s) = 0 -/ omega
      refine ⟨z, fun n n0 => ?_⟩
      --> n : ℤ;  n0 : 0 ≤ n
      rcases le_or_gt (N + 2 * J + (k + 1 : ℕ) : ℤ) n with h | h
      --> h : ↑N + 2 * ↑J + ↑(k + 1) ≤ n
      · rw [z n h, abs_zero]; /-> ⊢ 0 ≤ H * Q ^ (k + 1) -/ positivity
      --> h : n < ↑N + 2 * ↑J + ↑(k + 1)
      have hc : |c s n| ≤ 2 * H := by
        simp only [c]; split_ifs
        --> h✝ : n < ↑N + 2 * ↑J  ⊢ |A (j + s) - (-1) ^ n * A' (j + s)| ≤ 2 * H
        · refine (abs_sub _ _).trans ?_
          --> ⊢ |A (j + s)| + |(-1) ^ n * A' (j + s)| ≤ 2 * H
          rw [abs_mul, abs_neg_one_zpow]; /-> ⊢ |A (j + s)| + 1 * |A' (j + s)| ≤ 2 * H -/ linarith [bA (j + s)]
        --> h✝ : ¬n < ↑N + 2 * ↑J  ⊢ |0| ≤ 2 * H
        · simpa
      have hu : |up (j + s) (x (s + 1)) n| ≤ (N + 3 * J) * ((2 * (j + J) + 2) ^ 2 * (H * Q ^ k)) := by
        rcases n0.eq_or_lt with rfl | n1
        --> n0 : 0 ≤ 0;  h : 0 < ↑N + 2 * ↑J + ↑(k + 1);  hc : |c s 0| ≤ 2 * H
        --> ⊢ |up (j + s) (x (s + 1)) 0| ≤ (↑N + 3 * ↑J) * ((2 * (↑j + ↑J) + 2) ^ 2 * (H * Q ^ k))
        · simp only [up, Int.cast_zero, zero_mul, abs_zero]; /-> ⊢ 0 ≤ (↑N + 3 * ↑J) * ((2 * (↑j + ↑J) + 2) ^ 2 * (H * Q ^ k)) -/ positivity
        --> n1 : 0 < n
        have := K1 (j + s)
        --> this : 1 ≤ KK (j + s)
        rw [up, abs_mul, abs_of_nonneg (by positivity)]
        --> ⊢ ↑n * |2 * KK (j + s) * x (s + 1) n - KK (j + s) ^ 2 * x (s + 1) (n - 1) - x (s + 1) (n + 1)| ≤ …
        refine mul_le_mul (by exact_mod_cast (by omega : n ≤ N + 3 * J)) ?_ (abs_nonneg _) (by positivity)
        --> ⊢ … ≤ (2 * (↑j + ↑J) + 2) ^ 2 * (H * Q ^ k)
        calc _ ≤ 2 * KK (j + s) * (H * Q ^ k) + KK (j + s) ^ 2 * (H * Q ^ k) + H * Q ^ k := by
              refine (abs_sub _ _).trans (add_le_add ((abs_sub _ _).trans (add_le_add ?_ ?_)) (i2 _ (by omega))) <;>
                rw [abs_mul, abs_of_nonneg (by positivity)] <;> gcongr <;> exact i2 _ (by omega)
          _ = (KK (j + s) + 1) ^ 2 * (H * Q ^ k) := by ring
          _ ≤ _ := by gcongr ?_ ^ 2 * _; unfold KK; /-> ⊢ ↑(2 * (j + s) + 3) + 1 ≤ 2 * (↑j + ↑J) + 2 -/ exact_mod_cast (by omega)
      have : H ≤ H * Q ^ k := le_mul_of_one_le_right H0 (one_le_pow₀ Q1)
      rw [xs s (by omega), pow_succ]
      --> ⊢ |c s n + up (j + s) (x (s + 1)) n| ≤ H * (Q ^ k * Q)
      linarith [abs_add_le (c s n) (up (j + s) (x (s + 1)) n), congrArg (H * Q ^ k * ·) eQ]
  have form : ∀ n < N + J, x 0 (n : ℕ) = top pc J j X A A' n := fun n hn => by
    --> n : ℕ;  hn : n < N + J  ⊢ x 0 ↑n = top pc J j X A A' n
    have : ∀ t ≤ J, x 0 n = ∑ i ∈ range (2 * t + 1), co pc J t i n * x t (n + i - t) + ∑ s ∈ range t,
        ∑ i ∈ range (2 * s + 1), co pc J s i n * (A (j + s) - (-1) ^ n * (-1) ^ (i + s) * A' (j + s)) := fun t => by
      --> t : ℕ
      --> ⊢ t ≤ J → x 0 ↑n = ∑ i ∈ range (2 * t + 1), co pc J t i n * x t (↑n + ↑i - ↑t) + ∑ s ∈ range t, ∑ i ∈ range (2 * s + 1), co pc J s i n * (A (j + s) - (-1) ^ n * (-1) ^ (i + s) * A' (j + s))
      induction t with
      --> ⊢ 0 ≤ J → x 0 ↑n = ∑ i ∈ range (2 * 0 + 1), co pc J 0 i n * x 0 (↑n + ↑i - ↑0) + ∑ s ∈ range 0, …
      | zero => simp [co, P.zero]
      | succ t ih =>
        --> ih : t ≤ J → x 0 ↑n = ∑ i ∈ range (2 * t + 1), co pc J t i n * x t (↑n + ↑i - ↑t) + ∑ s ∈ range t, ∑ i ∈ range (2 * s + 1), co pc J s i n * (A (j + s) - (-1) ^ n * (-1) ^ (i + s) * A' (j + s))
        --> ⊢ t + 1 ≤ J → x 0 ↑n = ∑ i ∈ range (2 * (t + 1) + 1), co pc J (t + 1) i n * x (t + 1) (↑n + ↑i - ↑(t + 1)) + ∑ s ∈ range (t + 1), …
        intro ht
        --> ht : t + 1 ≤ J
        rw [ih (by omega), P.compose ht, sum_range_succ_comm _ t, ← add_assoc, ← sum_add_distrib]
        --> ⊢ ∑ i ∈ range (2 * t + 1), co pc J t i n * x t (↑n + ↑i - ↑t) + ∑ s ∈ range t, … = ∑ x_1 ∈ range (2 * t + 1), (co pc J t x_1 n * up (j + t) (x (t + 1)) (↑n + ↑x_1 - ↑t) + co pc J t x_1 n * (A (j + t) - (-1) ^ n * (-1) ^ (x_1 + t) * A' (j + t))) + ∑ x ∈ range t, ∑ i ∈ range (2 * x + 1), co pc J x i n * (A (j + x) - (-1) ^ n * (-1) ^ (i + x) * A' (j + x))
        congr 1
        --> ⊢ ∑ i ∈ range (2 * t + 1), co pc J t i n * x t (↑n + ↑i - ↑t) = ∑ x_1 ∈ range (2 * t + 1), (co pc J t x_1 n * up (j + t) (x (t + 1)) (↑n + ↑x_1 - ↑t) + co pc J t x_1 n * (A (j + t) - (-1) ^ n * (-1) ^ (x_1 + t) * A' (j + t)))
        refine sum_congr rfl fun i hi => ?_
        --> i : ℕ;  hi : i ∈ range (2 * t + 1)
        --> ⊢ co pc J t i n * x t (↑n + ↑i - ↑t) = co pc J t i n * up (j + t) (x (t + 1)) (↑n + ↑i - ↑t) + co pc J t i n * (A (j + t) - (-1) ^ n * (-1) ^ (i + t) * A' (j + t))
        have e : (-1 : ℝ) ^ (n + i - t : ℤ) = (-1) ^ n * (-1) ^ (i + t) := by
          rw [zpow_sub₀ (by simp), zpow_add₀ (by simp)]; /-> ⊢ (-1) ^ ↑n * (-1) ^ ↑i / (-1) ^ ↑t = (-1) ^ n * (-1) ^ (i + t) -/ simp [pow_add, div_eq_mul_inv, ← inv_pow, mul_assoc]
        rw [mem_range] at hi
        --> hi : i < 2 * t + 1
        rw [xs t ht]; simp only [c]; rw [if_pos (by omega), e]; /-> ⊢ co pc J t i n * (A (j + t) - … + up (j + t) (x (t + 1)) (↑n + ↑i - ↑t)) = co pc J t i n * up (j + t) (x (t + 1)) (↑n + ↑i - ↑t) + co pc J t i n * (A (j + t) - (-1) ^ n * (-1) ^ (i + t) * A' (j + t)) -/ ring
    rw [this J le_rfl, top]
    --> ⊢ ∑ i ∈ range (2 * J + 1), co pc J J i n * x J (↑n + ↑i - ↑J) + ∑ s ∈ range J, ∑ i ∈ range (2 * s + 1), co pc J s i n * (A (j + s) - (-1) ^ n * (-1) ^ (i + s) * A' (j + s)) = ∑ i ∈ range (2 * J + 1), co pc J J i n * X (n + i - J) + ∑ s ∈ range J, ∑ i ∈ range (2 * s + 1), co pc J s i n * (A (j + s) - (-1) ^ n * (-1) ^ (i + s) * A' (j + s))
    congr 1
    --> ⊢ ∑ i ∈ range (2 * J + 1), co pc J J i n * x J (↑n + ↑i - ↑J) = ∑ i ∈ range (2 * J + 1), co pc J J i n * X (n + i - J)
    exact sum_congr rfl fun i _ => by rw [xJ]; congr 2; /-> i : ℕ;  x✝ : i ∈ range (2 * J + 1)  ⊢ (↑n + ↑i - ↑J).toNat = n + i - J -/ omega
  have e1 : |∑ n ∈ range L, (x 0 n - z n) * μ j n| ≤ L * (C * tol) := abs_sum_le_mul fun n _ => by
    --> n : ℕ;  x✝ : n < L  ⊢ |(x 0 ↑n - z n) * μ j n| ≤ C * tol
    have : |x 0 n - z n| ≤ tol * KK j ^ n := by
      rcases lt_or_ge n (N + J) with h | h
      --> h : n < N + J
      · rw [form n h]; /-> ⊢ |top pc J j X A A' n - z n| ≤ tol * KK j ^ n -/ exact eq n h
      --> h : N + J ≤ n
      · refine (abs_sub _ _).trans ((add_le_add ((size J 0 (by simp)).2 n (by simp)) (bz n)).trans (big.trans ?_))
        --> ⊢ tol * KK j ^ (N + J) ≤ tol * KK j ^ n
        gcongr; /-> ⊢ 1 ≤ KK j -/ exact K1 j
    rw [abs_mul]
    --> ⊢ |x 0 ↑n - z n| * |μ j n| ≤ C * tol
    exact (mul_le_mul this (M.bound j n) (abs_nonneg _) (by positivity)).trans_eq (by field_simp)
  let Φ : ℕ → ℝ := fun s => ∑ n ∈ range L, x s n * μ (j + s) n - A (j + s) * G (j + s)
  have e2 : |∑ s ∈ range J, (γ ^ s * (Φ s - γ * Φ (s + 1)) - γ ^ s * ((γ * A (j + s + 1) - A' (j + s)) * G (j + s + 1)))|
      ≤ J * (2 * (C * tol)) := abs_sum_le_mul fun s hs => by
    --> s : ℕ;  hs : s < J
    --> ⊢ |γ ^ s * (Φ s - γ * Φ (s + 1)) - γ ^ s * ((γ * A (j + s + 1) - A' (j + s)) * G (j + s + 1))| ≤ 2 * (C * tol)
    have z := (size (J - (s + 1)) (s + 1) (by omega)).1
    --> bz : ∀ (n : ℕ), |z✝ n| ≤ Hz;  eq : ∀ n < N + J, |top pc J j X A A' n - z✝ n| ≤ tol * KK j ^ n
    --> e1 : |∑ n ∈ range L, (x 0 ↑n - z✝ n) * μ j n| ≤ ↑L * (C * tol)
    --> z : ∀ (n : ℤ), ↑N + 2 * ↑J + ↑(J - (s + 1)) ≤ n → x (s + 1) n = 0
    have h1 := M.adjoint (j + s) (x (s + 1)) (L - 1)
    --> h1 : ∑ n ∈ range (L - 1 + 1), up (j + s) (x (s + 1)) ↑n * μ (j + s) n = γ * ∑ n ∈ range (L - 1 + 1), x (s + 1) ↑n * μ (j + s + 1) n + KK (j + s) ^ 2 * x (s + 1) ↑(L - 1) * (↑(L - 1) + 1) * μ (j + s) (L - 1 + 1) - x (s + 1) (↑(L - 1) + 1) * ↑(L - 1) * μ (j + s) (L - 1)
    rw [z (L - 1 : ℕ) (by omega), z ((L - 1 : ℕ) + 1) (by omega), Nat.sub_add_cancel (by omega)] at h1
    --> h1 : ∑ n ∈ range L, … = γ * ∑ n ∈ range L, x (s + 1) ↑n * μ (j + s + 1) n + KK (j + s) ^ 2 * 0 * (↑(L - 1) + 1) * μ (j + s) L - 0 * ↑(L - 1) * μ (j + s) (L - 1)
    have h2 : ∑ n ∈ range L, c s n * μ (j + s) n = A (j + s) * ∑ n ∈ range (N + 2 * J), μ (j + s) n
        - A' (j + s) * ∑ n ∈ range (N + 2 * J), (-1) ^ n * μ (j + s) n := by
      rw [← sum_subset (range_mono (show N + 2 * J ≤ L by omega)), mul_sum, mul_sum, ← sum_sub_distrib]
      --> ⊢ ∑ x ∈ range (N + 2 * J), c s ↑x * μ (j + s) x = ∑ x ∈ range (N + 2 * J), (A (j + s) * μ (j + s) x - A' (j + s) * ((-1) ^ x * μ (j + s) x))
      · refine sum_congr rfl fun n hn => ?_
        --> n : ℕ;  hn : n ∈ range (N + 2 * J)
        --> ⊢ c s ↑n * μ (j + s) n = A (j + s) * μ (j + s) n - A' (j + s) * ((-1) ^ n * μ (j + s) n)
        rw [mem_range] at hn
        --> hn : n < N + 2 * J
        simp only [c]; rw [if_pos (by omega), zpow_natCast]; /-> ⊢ (A (j + s) - (-1) ^ n * A' (j + s)) * μ (j + s) n = … -/ ring
      --> ⊢ ∀ x ∈ range L, x ∉ range (N + 2 * J) → c s ↑x * μ (j + s) x = 0
      · intro n _ hn
        --> n : ℕ;  a✝ : n ∈ range L;  hn : n ∉ range (N + 2 * J)  ⊢ c s ↑n * μ (j + s) n = 0
        rw [mem_range] at hn
        --> hn : ¬n < N + 2 * J
        simp only [c]; /-> ⊢ (if ↑n < ↑N + 2 * ↑J then A (j + s) - (-1) ^ ↑n * A' (j + s) else 0) * μ (j + s) n = 0 -/ rw [if_neg (by omega), zero_mul]
    have h3 : Φ s - γ * Φ (s + 1) - (γ * A (j + s + 1) - A' (j + s)) * G (j + s + 1) =
        A (j + s) * (∑ n ∈ range (N + 2 * J), μ (j + s) n - G (j + s))
        - A' (j + s) * (∑ n ∈ range (N + 2 * J), (-1) ^ n * μ (j + s) n - G (j + s + 1)) := by
      simp only [Φ, xs s hs, add_mul, sum_add_distrib, h1, h2, ← add_assoc]; ring
    have h4 : C / KK (j + s) ^ (N + 2 * J) ≤ C / KK j ^ (N + J) :=
      div_le_div_of_nonneg_left C0 (by positivity) ((pow_le_pow_left₀ K0.le (by simp [KK]) _).trans
        (pow_le_pow_right₀ (K1 (j + s)) (by omega)))
    have h5 : γ ^ s ≤ Q ^ J := (pow_le_pow_left₀ γ0 (γ4.trans Q4) _).trans (pow_le_pow_right₀ Q1 hs.le)
    rw [← mul_sub, h3, abs_mul, abs_of_nonneg (by positivity)]
    --> ⊢ γ ^ s * |A (j + s) * (∑ n ∈ range (N + 2 * J), μ (j + s) n - G (j + s)) - A' (j + s) * (∑ n ∈ range (N + 2 * J), (-1) ^ n * μ (j + s) n - G (j + s + 1))| ≤ 2 * (C * tol)
    calc _ ≤ Q ^ J * (H * (C / KK j ^ (N + J)) + H * (C / KK j ^ (N + J))) := by
          refine mul_le_mul h5 ((abs_sub _ _).trans (add_le_add ?_ ?_)) (abs_nonneg _) (by positivity) <;> rw [abs_mul]
          --> ⊢ |A (j + s)| * |∑ n ∈ range (N + 2 * J), μ (j + s) n - G (j + s)| ≤ H * (C / KK j ^ (N + J))
          exacts [mul_le_mul (bA _).1 ((M.left _ _).trans h4) (abs_nonneg _) H0,
            mul_le_mul (bA _).2 ((M.right _ _).trans h4) (abs_nonneg _) H0]
      _ = 2 * (C * (H * Q ^ J / KK j ^ (N + J))) := by ring
      _ ≤ _ := by gcongr; rw [div_le_iff₀ (by positivity)]; /-> ⊢ H * Q ^ J ≤ tol * KK j ^ (N + J) -/ linarith
  rw [sum_sub_distrib, telescope] at e2
  --> e2 : |Φ 0 - γ ^ J * Φ J - ∑ x ∈ range J, γ ^ x * ((γ * A (j + x + 1) - A' (j + x)) * G (j + x + 1))| ≤ ↑J * (2 * (C * tol))
  simp only [Φ, xJ, Int.toNat_natCast, add_zero] at e2
  --> e2 : |∑ x_1 ∈ range L, x 0 ↑x_1 * μ j x_1 - A j * G j - γ ^ J * (∑ x ∈ range L, X x * μ (j + J) x - A (j + J) * G (j + J)) - …| ≤ ↑J * (2 * (C * tol))
  simp only [sub_mul, sum_sub_distrib] at e1
  --> e1 : |∑ x_1 ∈ range L, x 0 ↑x_1 * μ j x_1 - ∑ x ∈ range L, z x * μ j x| ≤ ↑L * (C * tol)
  rw [abs_le] at e1 e2 ⊢
  --> e2 : -(↑J * (2 * (C * tol))) ≤ … ∧ ∑ x_1 ∈ range L, x 0 ↑x_1 * μ j x_1 - A j * G j - γ ^ J * (∑ x ∈ range L, X x * μ (j + J) x - A (j + J) * G (j + J)) - ∑ x ∈ range J, γ ^ x * ((γ * A (j + x + 1) - A' (j + x)) * G (j + x + 1)) ≤ ↑J * (2 * (C * tol))
  --> e1 : -(↑L * (C * tol)) ≤ … ∧ ∑ x_1 ∈ range L, x 0 ↑x_1 * μ j x_1 - ∑ x ∈ range L, z x * μ j x ≤ ↑L * (C * tol)
  --> ⊢ -((↑L + 2 * ↑J) * (C * tol)) ≤ … ∧ ∑ n ∈ range L, z n * μ j n - A j * G j - γ ^ J * (∑ n ∈ range L, X n * μ (j + J) n - A (j + J) * G (j + J)) - ∑ s ∈ range J, γ ^ s * ((γ * A (j + s + 1) - A' (j + s)) * G (j + s + 1)) ≤ (↑L + 2 * ↑J) * (C * tol)
  constructor <;> linarith

/-- A certificate in base `β`. The index `l` counts its digits, `b` its bands of `J` levels, and `n` powers of `r`. -/
structure Cert (γ β H HR E : ℝ) (J NP NB L : ℕ) (ns : ℕ → ℕ) (N : ℕ → ℕ → ℕ) (pc : ℕ → ℕ → ℕ → ℕ → ℝ)
    (X R : ℕ → ℕ → ℕ → ℝ) (A A' : ℕ → ℕ → ℝ) : Prop where
  poly : ∀ b, Poly (b * J) (pc b)
  nsb : ∀ l < NP, ns l < NB
  X0 : ∀ l b n, b = 0 ∨ ns l < b ∨ N l (b - 1) ≤ n → X l b n = 0
  R0 : ∀ b n, R 0 b n = 0 ∧ R NP b n = 0 ∧ ∀ l < NP, ns l < b → R l b n = 0 ∧ R (l + 1) b n = 0
  A0 : ∀ l j, ns l * J ≤ j → A l j = 0 ∧ A' l j = 0
  bX : ∀ l < NP, ∀ b n, |X l b n| ≤ H
  bR : ∀ l b n, |R l b n| ≤ HR
  bA : ∀ l < NP, ∀ j, |A l j| ≤ H ∧ |A' l j| ≤ H
  one : ∑ l ∈ range NP, A l 0 / β ^ (l + 1) = 1
  link : ∀ j < NB * J, γ ^ j * |∑ l ∈ range NP, (γ * A l (j + 1) - A' l j) / β ^ (l + 1)| ≤ E
  rows : ∀ l < NP, ∀ b ≤ ns l, N l b + 3 * J + 2 ≤ L ∧
    H * (((N l b + 3 * J) * (2 * (b * J + J) + 2) ^ 2 + 4 : ℕ) : ℝ) ^ J + (H + HR + β * HR)
      ≤ E * β ^ (l + 1) / γ ^ (b * J) * KK (b * J) ^ (N l b + J) ∧
    ∀ n < N l b + J, |top (pc b) J (b * J) (X l (b + 1)) (A l) (A' l) n - (X l b n + R (l + 1) b n - β * R l b n)|
      ≤ E * β ^ (l + 1) / γ ^ (b * J) * KK (b * J) ^ n

theorem Mom.small (M : Mom γ C μ G) {β H HR E NP NB L ns N pc X R A A'}
    (T : Cert γ β H HR E J NP NB L ns N pc X R A A') (γ0 : 0 < γ) (γ4 : γ ≤ 4) (C0 : 0 ≤ C) (β0 : 0 < β) (E0 : 0 < E) :
    |G 0| ≤ C * E * (NP * NB * (L + 2 * J) + NB * J : ℕ) := by
  let Ψ : ℕ → ℕ → ℝ := fun l B => ∑ b ∈ range B, γ ^ (b * J) * ∑ n ∈ range L, R l b n * μ (b * J) n
  have pass : ∀ l < NP, ∀ B, |Ψ (l + 1) B - β * Ψ l B - A l 0 * G 0
      - γ ^ (B * J) * (∑ n ∈ range L, X l B n * μ (B * J) n - A l (B * J) * G (B * J))
      - ∑ j ∈ range (B * J), γ ^ j * ((γ * A l (j + 1) - A' l j) * G (j + 1))|
      ≤ B * ((L + 2 * J) * (C * E) * β ^ (l + 1)) := fun l hl B => by
    --> l : ℕ;  hl : l < NP;  B : ℕ
    --> ⊢ |Ψ (l + 1) B - β * Ψ l B - A l 0 * G 0 - γ ^ (B * J) * (∑ n ∈ range L, X l B n * μ (B * J) n - A l (B * J) * G (B * J)) - ∑ j ∈ range (B * J), γ ^ j * ((γ * A l (j + 1) - A' l j) * G (j + 1))| ≤ ↑B * ((↑L + 2 * ↑J) * (C * E) * β ^ (l + 1))
    induction B with
    --> ⊢ |Ψ (l + 1) 0 - β * Ψ l 0 - A l 0 * G 0 - γ ^ (0 * J) * (∑ n ∈ range L, X l 0 n * μ (0 * J) n - A l (0 * J) * G (0 * J)) - ∑ j ∈ range (0 * J), …| ≤ ↑0 * …
    | zero => simp [Ψ, T.X0 l 0 _ (.inl rfl)]
    | succ b ih =>
      --> b : ℕ
      --> ih : |Ψ (l + 1) b - β * Ψ l b - A l 0 * G 0 - γ ^ (b * J) * (∑ n ∈ range L, X l b n * μ (b * J) n - A l (b * J) * G (b * J)) - ∑ j ∈ range (b * J), γ ^ j * ((γ * A l (j + 1) - A' l j) * G (j + 1))| ≤ ↑b * ((↑L + 2 * ↑J) * (C * E) * β ^ (l + 1))
      --> ⊢ |Ψ (l + 1) (b + 1) - β * Ψ l (b + 1) - A l 0 * G 0 - γ ^ ((b + 1) * J) * (∑ n ∈ range L, X l (b + 1) n * μ ((b + 1) * J) n - A l ((b + 1) * J) * G ((b + 1) * J)) - ∑ j ∈ range ((b + 1) * J), …| ≤ ↑(b + 1) * …
      have : |∑ n ∈ range L, (X l b n + R (l + 1) b n - β * R l b n) * μ (b * J) n - A l (b * J) * G (b * J)
          - γ ^ J * (∑ n ∈ range L, X l (b + 1) n * μ (b * J + J) n - A l (b * J + J) * G (b * J + J))
          - ∑ s ∈ range J, γ ^ s * ((γ * A l (b * J + s + 1) - A' l (b * J + s)) * G (b * J + s + 1))|
          ≤ (L + 2 * J) * (C * (E * β ^ (l + 1) / γ ^ (b * J))) := by
        rcases le_or_gt b (ns l) with hb | hb
        --> hb : b ≤ ns l
        · obtain ⟨h1, h2, h3⟩ := T.rows l hl b hb
          --> h1 : N l b + 3 * J + 2 ≤ L
          --> h2 : H * ↑((N l b + 3 * J) * (2 * (b * J + J) + 2) ^ 2 + 4) ^ J + (H + HR + β * HR) ≤ E * β ^ (l + 1) / γ ^ (b * J) * KK (b * J) ^ (N l b + J)
          --> h3 : ∀ n < N l b + J, |top (pc b) J (b * J) (X l (b + 1)) (A l) (A' l) n - (X l b n + R (l + 1) b n - β * R l b n)| ≤ E * β ^ (l + 1) / γ ^ (b * J) * KK (b * J) ^ n
          refine M.band (T.poly b) γ0.le γ4 C0 (fun n hn => T.X0 l _ n (.inr (.inr hn))) (T.bX l hl (b + 1))
            (T.bA l hl) (fun n => ?_) h1 h2 h3
          --> n : ℕ  ⊢ |X l b n + R (l + 1) b n - β * R l b n| ≤ H + HR + β * HR
          refine (abs_sub _ _).trans (add_le_add ((abs_add_le _ _).trans (add_le_add (T.bX l hl _ _) (T.bR _ _ _))) ?_)
          --> ⊢ |β * R l b n| ≤ β * HR
          rw [abs_mul, abs_of_pos β0]; gcongr; /-> ⊢ |R l b n| ≤ HR -/ exact T.bR _ _ _
        --> hb : ns l < b
        · have hA := fun s => T.A0 l (b * J + s) (by nlinarith)
          --> hA : ∀ (s : ℕ), A l (b * J + s) = 0 ∧ A' l (b * J + s) = 0
          have hA0 := hA 0
          --> hA0 : A l (b * J + 0) = 0 ∧ A' l (b * J + 0) = 0
          have hA1 := fun s => hA (s + 1)
          --> hA1 : ∀ (s : ℕ), A l (b * J + (s + 1)) = 0 ∧ A' l (b * J + (s + 1)) = 0
          simp only [← add_assoc, add_zero] at hA0 hA1
          --> hA0 : A l (b * J) = 0 ∧ A' l (b * J) = 0
          --> hA1 : ∀ (s : ℕ), A l (b * J + s + 1) = 0 ∧ A' l (b * J + s + 1) = 0
          simp [T.X0 l b _ (.inr (.inl hb)), T.X0 l (b + 1) _ (.inr (.inl (by omega))),
            fun n => (T.R0 b n).2.2 l hl hb, hA, hA0, hA1]
          --> ⊢ 0 ≤ (↑L + 2 * ↑J) * (C * (E * β ^ (l + 1) / γ ^ (b * J)))
          positivity
      have h := mul_le_mul_of_nonneg_left this (abs_nonneg (γ ^ (b * J)))
      --> h : |γ ^ (b * J)| * |∑ n ∈ range L, (X l b n + R (l + 1) b n - β * R l b n) * μ (b * J) n - A l (b * J) * G (b * J) - γ ^ J * (∑ n ∈ range L, X l (b + 1) n * μ (b * J + J) n - A l (b * J + J) * G (b * J + J)) - ∑ s ∈ range J, γ ^ s * ((γ * A l (b * J + s + 1) - A' l (b * J + s)) * G (b * J + s + 1))| ≤ |γ ^ (b * J)| * ((↑L + 2 * ↑J) * (C * (E * β ^ (l + 1) / γ ^ (b * J))))
      rw [← abs_mul, abs_of_pos (pow_pos γ0 _)] at h
      --> h : |γ ^ (b * J) * (… - …)| ≤ γ ^ (b * J) * …
      refine le_trans (le_of_eq ?_) (((abs_add_le _ _).trans (add_le_add ih h)).trans_eq ?_)
      · congr 1
        have e : ∑ n ∈ range L, (X l b n + R (l + 1) b n - β * R l b n) * μ (b * J) n =
            ∑ n ∈ range L, X l b n * μ (b * J) n + ∑ n ∈ range L, R (l + 1) b n * μ (b * J) n
            - β * ∑ n ∈ range L, R l b n * μ (b * J) n := by
          simp only [add_mul, sub_mul, sum_add_distrib, sum_sub_distrib, mul_sum, mul_assoc]
        rw [e, Nat.succ_mul b J, sum_range_add]
        simp only [Ψ, sum_range_succ, pow_add, mul_assoc (γ ^ (b * J)), ← mul_sum]
        ring
      --> ⊢ ↑b * … + γ ^ (b * J) * ((↑L + 2 * ↑J) * (C * (E * β ^ (l + 1) / γ ^ (b * J)))) = ↑(b + 1) * ((↑L + 2 * ↑J) * (C * E) * β ^ (l + 1))
      · push_cast; /-> ⊢ … = (↑b + 1) * … -/ field_simp
  have e1 : |∑ l ∈ range NP, (Ψ (l + 1) NB / β ^ (l + 1) - Ψ l NB / β ^ l - A l 0 / β ^ (l + 1) * G 0
      - ∑ j ∈ range (NB * J), γ ^ j * ((γ * A l (j + 1) - A' l j) * G (j + 1)) / β ^ (l + 1))|
      ≤ NP * (NB * ((L + 2 * J) * (C * E))) := abs_sum_le_mul fun l hl => by
    --> l : ℕ;  hl : l < NP
    --> ⊢ |Ψ (l + 1) NB / β ^ (l + 1) - Ψ l NB / β ^ l - A l 0 / β ^ (l + 1) * G 0 - ∑ j ∈ range (NB * J), γ ^ j * ((γ * A l (j + 1) - A' l j) * G (j + 1)) / β ^ (l + 1)| ≤ ↑NB * ((↑L + 2 * ↑J) * (C * E))
    have := pass l hl NB
    --> this : |Ψ (l + 1) NB - β * Ψ l NB - A l 0 * G 0 - γ ^ (NB * J) * (∑ n ∈ range L, X l NB n * μ (NB * J) n - A l (NB * J) * G (NB * J)) - ∑ j ∈ range (NB * J), γ ^ j * ((γ * A l (j + 1) - A' l j) * G (j + 1))| ≤ ↑NB * ((↑L + 2 * ↑J) * (C * E) * β ^ (l + 1))
    simp only [T.X0 l NB _ (.inr (.inl (T.nsb l hl))), (T.A0 l (NB * J) (by nlinarith [T.nsb l hl])).1,
      zero_mul, sum_const_zero, sub_zero, mul_zero] at this
    --> this : |Ψ (l + 1) NB - β * Ψ l NB - A l 0 * G 0 - ∑ j ∈ range (NB * J), γ ^ j * ((γ * A l (j + 1) - A' l j) * G (j + 1))| ≤ ↑NB * ((↑L + 2 * ↑J) * (C * E) * β ^ (l + 1))
    have h := div_le_div_of_nonneg_right this (abs_nonneg (β ^ (l + 1)))
    --> h : |Ψ (l + 1) NB - β * Ψ l NB - A l 0 * G 0 - ∑ j ∈ range (NB * J), γ ^ j * ((γ * A l (j + 1) - A' l j) * G (j + 1))| / |β ^ (l + 1)| ≤ ↑NB * ((↑L + 2 * ↑J) * (C * E) * β ^ (l + 1)) / |β ^ (l + 1)|
    rw [← abs_div, abs_of_pos (pow_pos β0 _)] at h
    --> h : |(… - …) / β ^ (l + 1)| ≤ … / β ^ (l + 1)
    refine le_trans (le_of_eq ?_) (h.trans_eq (by field_simp))
    --> ⊢ … = |(Ψ (l + 1) NB - β * Ψ l NB - A l 0 * G 0 - ∑ j ∈ range (NB * J), γ ^ j * ((γ * A l (j + 1) - A' l j) * G (j + 1))) / β ^ (l + 1)|
    congr 1
    --> ⊢ Ψ (l + 1) NB / β ^ (l + 1) - Ψ l NB / β ^ l - A l 0 / β ^ (l + 1) * G 0 - ∑ j ∈ range (NB * J), γ ^ j * ((γ * A l (j + 1) - A' l j) * G (j + 1)) / β ^ (l + 1) = (Ψ (l + 1) NB - β * Ψ l NB - A l 0 * G 0 - ∑ j ∈ range (NB * J), γ ^ j * ((γ * A l (j + 1) - A' l j) * G (j + 1))) / β ^ (l + 1)
    rw [← sum_div]; generalize (∑ j ∈ range (NB * J), _ : ℝ) = S; field_simp; /-> S : ℝ  ⊢ Ψ (l + 1) NB * β ^ l - β ^ (l + 1) * Ψ l NB - β ^ l * A l 0 * G 0 - β ^ l * S = β ^ l * (Ψ (l + 1) NB - Ψ l NB * β - A l 0 * G 0 - S) -/ ring
  rw [sum_sub_distrib, sum_sub_distrib, sum_range_sub (fun l => Ψ l NB / β ^ l), ← sum_mul, T.one, sum_comm] at e1
  --> e1 : |Ψ NP NB / β ^ NP - Ψ 0 NB / β ^ 0 - 1 * G 0 - ∑ y ∈ range (NB * J), ∑ x ∈ range NP, γ ^ y * ((γ * A x (y + 1) - A' x y) * G (y + 1)) / β ^ (x + 1)| ≤ …
  simp only [Ψ, fun b n => (T.R0 b n).1, fun b n => (T.R0 b n).2.1, zero_mul, sum_const_zero, mul_zero, zero_div] at e1
  --> e1 : |0 - 0 - 1 * G 0 - …| ≤ …
  have e2 : |∑ j ∈ range (NB * J), ∑ l ∈ range NP, γ ^ j * ((γ * A l (j + 1) - A' l j) * G (j + 1)) / β ^ (l + 1)|
      ≤ (NB * J : ℕ) * (E * C) := abs_sum_le_mul fun j hj => by
    --> j : ℕ;  hj : j < NB * J
    --> ⊢ |∑ l ∈ range NP, γ ^ j * ((γ * A l (j + 1) - A' l j) * G (j + 1)) / β ^ (l + 1)| ≤ E * C
    refine le_trans (le_of_eq ?_) (mul_le_mul (T.link j hj) (show |G (j + 1)| ≤ C by simpa using M.left (j + 1) 0)
      (abs_nonneg _) E0.le)
    --> ⊢ … = γ ^ j * |∑ l ∈ range NP, (γ * A l (j + 1) - A' l j) / β ^ (l + 1)| * |G (j + 1)|
    rw [← abs_of_pos (pow_pos γ0 j), ← abs_mul, ← abs_mul, abs_of_pos (pow_pos γ0 j), mul_sum, sum_mul]
    --> ⊢ … = |∑ i ∈ range NP, γ ^ j * ((γ * A i (j + 1) - A' i j) / β ^ (i + 1)) * G (j + 1)|
    congr 1; /-> ⊢ ∑ l ∈ range NP, γ ^ j * ((γ * A l (j + 1) - A' l j) * G (j + 1)) / β ^ (l + 1) = ∑ i ∈ range NP, γ ^ j * ((γ * A i (j + 1) - A' i j) / β ^ (i + 1)) * G (j + 1) -/ exact sum_congr rfl fun l _ => by ring
  push_cast at e2 ⊢
  --> e2 : … ≤ ↑NB * ↑J * (E * C)  ⊢ |G 0| ≤ C * E * (↑NP * ↑NB * (↑L + 2 * ↑J) + ↑NB * ↑J)
  rw [abs_le] at e1 e2 ⊢
  --> e1 : -(↑NP * (↑NB * ((↑L + 2 * ↑J) * (C * E)))) ≤ … ∧ 0 - 0 - 1 * G 0 - ∑ y ∈ range (NB * J), ∑ x ∈ range NP, γ ^ y * ((γ * A x (y + 1) - A' x y) * G (y + 1)) / β ^ (x + 1) ≤ …
  --> e2 : -(↑NB * ↑J * (E * C)) ≤ … ∧ ∑ j ∈ range (NB * J), ∑ l ∈ range NP, γ ^ j * ((γ * A l (j + 1) - A' l j) * G (j + 1)) / β ^ (l + 1) ≤ ↑NB * ↑J * (E * C)
  --> ⊢ -(C * E * (↑NP * ↑NB * (↑L + 2 * ↑J) + ↑NB * ↑J)) ≤ G 0 ∧ G 0 ≤ C * E * (↑NP * ↑NB * (↑L + 2 * ↑J) + ↑NB * ↑J)
  constructor <;> linarith

theorem Cert.small {g β H HR E NP NB L ns N pc X R A A'} (T : Cert (2 * g) β H HR E J NP NB L ns N pc X R A A')
    (hk : wavenumber = 0) (g1 : 1 ≤ g) (g2 : g ≤ 2) (β0 : 0 < β) (E0 : 0 < E) :
    Small g (g * (2 * exp g * E * (NP * NB * (L + 2 * J) + NB * J : ℕ))) := by
  intro φ p σ S
  --> φ p : ℝ → ℝ;  σ : ℝ;  S : Sol g φ p σ
  --> ⊢ |σ| ≤ g * (2 * rexp g * E * ↑(NP * NB * (L + 2 * J) + NB * J))
  obtain ⟨μ, G, M, rfl⟩ := S.mom hk g1
  --> μ : ℕ → ℕ → ℝ;  G : ℕ → ℝ;  M : Mom (2 * g) (2 * rexp g) μ G;  S : Sol g φ p (-g * G 0)
  --> ⊢ |-g * G 0| ≤ g * (2 * rexp g * E * ↑(NP * NB * (L + 2 * J) + NB * J))
  rw [abs_mul, abs_neg, abs_of_pos (by linarith)]
  --> ⊢ g * |G 0| ≤ g * (2 * rexp g * E * ↑(NP * NB * (L + 2 * J) + NB * J))
  exact mul_le_mul_of_nonneg_left (M.small T (by linarith) (by linarith) (by positivity) β0 E0) (by linarith)

end GMGT
end

/-! ## The tables of numerics.py form a certificate -/
noncomputable section
namespace GMGT
open Finset Numerics

def IsInt (x : ℝ) : Prop := ∃ k : ℤ, x = k

lemma IsInt.nat (n : ℕ) : IsInt n := ⟨n, by simp⟩
lemma IsInt.zero : IsInt 0 := ⟨0, by simp⟩
lemma IsInt.one : IsInt 1 := ⟨1, by simp⟩
lemma IsInt.two : IsInt 2 := ⟨2, by simp⟩
lemma IsInt.add {x y} : IsInt x → IsInt y → IsInt (x + y) := fun ⟨a, h⟩ ⟨b, k⟩ => ⟨a + b, by simp [h, k]⟩
lemma IsInt.sub {x y} : IsInt x → IsInt y → IsInt (x - y) := fun ⟨a, h⟩ ⟨b, k⟩ => ⟨a - b, by simp [h, k]⟩
lemma IsInt.mul {x y} : IsInt x → IsInt y → IsInt (x * y) := fun ⟨a, h⟩ ⟨b, k⟩ => ⟨a * b, by simp [h, k]⟩
lemma IsInt.pow {x} (n : ℕ) : IsInt x → IsInt (x ^ n) := fun ⟨a, h⟩ => ⟨a ^ n, by simp [h]⟩
lemma IsInt.sign (n : ℕ) : IsInt ((-1) ^ n) := ⟨(-1) ^ n, by simp⟩
lemma IsInt.ite {x y} {c : Prop} [Decidable c] (h : IsInt x) (k : IsInt y) : IsInt (if c then x else y) := by
  split_ifs <;> assumption
lemma IsInt.sum {f : ℕ → ℝ} {s : Finset ℕ} (h : ∀ i, IsInt (f i)) : IsInt (∑ i ∈ s, f i) :=
  sum_induction f IsInt (fun _ _ => .add) .zero fun i _ => h i

lemma int_nearest (x : ℝ) (d : ℕ) : IsInt (nearest x d) := by
  have : ∀ k w x, IsInt (words x w k) := fun k w => by
    --> k w : ℕ  ⊢ ∀ (x : ℝ), IsInt (words x w k)
    induction k with
    --> ⊢ ∀ (x : ℝ), IsInt (words x w 0)
    | zero => intro x; rw [words]; /-> ⊢ IsInt (if 0 = 0 then 0 else ↑(word (x * half (w * (0 - 1))) 0 (2 ^ (w - 1)) (min 0 1 * w)) * two (w * (0 - 1)) + words (x - ↑(word (x * half (w * (0 - 1))) 0 (2 ^ (w - 1)) (min 0 1 * w)) * two (w * (0 - 1))) w (0 - 1)) -/ exact .zero
    --> ih : ∀ (x : ℝ), IsInt (words x w k)  ⊢ ∀ (x : ℝ), IsInt (words x w (k + 1))
    | succ k ih => intro x; rw [words]; /-> ⊢ IsInt (if k + 1 = 0 then 0 else ↑(word (x * half (w * (k + 1 - 1))) 0 (2 ^ (w - 1)) (min (k + 1) 1 * w)) * two (w * (k + 1 - 1)) + words (x - ↑(word (x * half (w * (k + 1 - 1))) 0 (2 ^ (w - 1)) (min (k + 1) 1 * w)) * two (w * (k + 1 - 1))) w (k + 1 - 1)) -/ exact .ite .zero (.add (.mul (.nat _) (.pow _ .two)) (ih _))
  exact .sub (this _ _ _) (.pow _ .two)

lemma int_angle (y : ℝ) (d : ℕ) : IsInt (y - angle y d * invPi) := by
  have h : fuzz = 0 := by rw [fuzz, sub_self, zero_mul]
  have := Real.pi_pos
  --> this : 0 < Real.pi
  simp only [angle, h, zero_mul, add_zero, PI, invPi]
  --> ⊢ IsInt (y - ((if Real.cos (y * Real.pi + half 10) = 0 then Real.pi / 2 else Real.arctan (Real.sin (y * Real.pi + half 10) / Real.cos (y * Real.pi + half 10))) - half 10) * (1 / Real.pi))
  generalize half 10 = e
  --> e : ℝ
  --> ⊢ IsInt (y - ((if Real.cos (y * Real.pi + e) = 0 then Real.pi / 2 else Real.arctan (Real.sin (y * Real.pi + e) / Real.cos (y * Real.pi + e))) - e) * (1 / Real.pi))
  split_ifs with hc
  --> hc : Real.cos (y * Real.pi + e) = 0  ⊢ IsInt (y - (Real.pi / 2 - e) * (1 / Real.pi))
  · obtain ⟨k, hk⟩ := Real.cos_eq_zero_iff.1 hc
    --> k : ℤ;  hk : y * Real.pi + e = (2 * ↑k + 1) * Real.pi / 2
    exact ⟨k, by field_simp at hk ⊢; /-> hk : (y * Real.pi + e) * 2 = Real.pi * (2 * ↑k + 1)  ⊢ y * Real.pi * 2 - (Real.pi - e * 2) = Real.pi * 2 * ↑k -/ linarith⟩
  --> hc : ¬Real.cos (y * Real.pi + e) = 0
  --> ⊢ IsInt (y - (Real.arctan (Real.sin (y * Real.pi + e) / Real.cos (y * Real.pi + e)) - e) * (1 / Real.pi))
  · have h1 := Real.tan_arctan (Real.sin (y * Real.pi + e) / Real.cos (y * Real.pi + e))
    --> h1 : Real.tan (Real.arctan (Real.sin (y * Real.pi + e) / Real.cos (y * Real.pi + e))) = Real.sin (y * Real.pi + e) / Real.cos (y * Real.pi + e)
    have h2 := Real.cos_arctan_pos (Real.sin (y * Real.pi + e) / Real.cos (y * Real.pi + e))
    --> h2 : 0 < Real.cos (Real.arctan (Real.sin (y * Real.pi + e) / Real.cos (y * Real.pi + e)))
    generalize Real.arctan _ = a at *
    --> a : ℝ;  h1 : Real.tan a = Real.sin (y * Real.pi + e) / Real.cos (y * Real.pi + e)
    --> h2 : 0 < Real.cos a  ⊢ IsInt (y - (a - e) * (1 / Real.pi))
    rw [Real.tan_eq_sin_div_cos, div_eq_div_iff h2.ne' hc] at h1
    --> h1 : Real.sin a * Real.cos (y * Real.pi + e) = Real.sin (y * Real.pi + e) * Real.cos a
    obtain ⟨k, hk⟩ := (Real.sin_eq_zero_iff (x := y * Real.pi + e - a)).1 (by rw [Real.sin_sub]; /-> ⊢ Real.sin (y * Real.pi + e) * Real.cos a - Real.cos (y * Real.pi + e) * Real.sin a = 0 -/ linarith)
    --> k : ℤ;  hk : ↑k * Real.pi = y * Real.pi + e - a
    exact ⟨k, by field_simp; /-> ⊢ y * Real.pi - (a - e) = Real.pi * ↑k -/ linarith⟩

lemma poly (b : ℕ) : Poly (b * J) (pc b) :=
  ⟨fun i m => by rw [pc]; rfl, fun s i m => by rw [pc]; simp only [Nat.succ_ne_zero, if_false, Nat.add_sub_cancel, shifted, KK]⟩

lemma int_co (b s i n : ℕ) : IsInt (co (pc b) J s i n) := by
  have : ∀ i m, IsInt (pc b s i m) := by
    induction s with
    --> ⊢ ∀ (i m : ℕ), IsInt (pc b 0 i m)
    | zero => intro i m; rw [(poly b).zero]; /-> m : ℕ  ⊢ IsInt (if i = 0 ∧ m = 0 then 1 else 0) -/ exact .ite .one .zero
    | succ s ih =>
      --> ih : ∀ (i m : ℕ), IsInt (pc b s i m)  ⊢ ∀ (i m : ℕ), IsInt (pc b (s + 1) i m)
      intro i m
      --> m : ℕ
      have h : ∀ e, IsInt (shifted (pc b) s e m) := fun e => .add (.mul (.sub (.nat _) (.nat _)) (ih _ _)) (.ite .zero (ih _ _))
      rw [(poly b).succ]
      --> ⊢ IsInt ((2 * KK (b * J + s) * if i < 1 then 0 else shifted (pc b) s (i - 1) m) - KK (b * J + s) * KK (b * J + s) * shifted (pc b) s i m - if i < 2 then 0 else shifted (pc b) s (i - 2) m)
      exact .sub (.sub (.mul (.mul .two (.nat _)) (.ite .zero (h _))) (.mul (.mul (.nat _) (.nat _)) (h _))) (.ite .zero (h _))
  exact .sum fun m => .mul (this i m) (.pow _ (.nat n))

lemma int_A (l j o : ℕ) : IsInt (A l j o) := by
  unfold A rawA A0 A1 A2 A3 A4 A5 A6 A7 A8 A9 A10 A11 A12 A13
  repeat' with_reducible first | exact .zero | exact int_nearest _ _ | apply IsInt.ite

lemma int_R (l b n : ℕ) : IsInt (R l b n) := by
  unfold R rawR R0 R1 R2 R3 R4 R5 R6 R7 R8 R9 R10 R11 R12
  repeat' with_reducible first | exact .zero | exact int_nearest _ _ | apply IsInt.ite

lemma int_raw {l b n : ℕ} (hl : l + 1 < NP) (h : band (2 * l + 2) (off (2 * l + 2) b + n) = b) :
    IsInt (rawY l (off (2 * l + 1) (b + 1) - 1 - n) - rawF l (off (2 * l + 2) b + n) * invPi) := by
  have : l < NP - 1 := by omega
  simp only [NP, Nat.reduceSub] at this
  --> this : l < 13
  interval_cases l <;> simp only [Nat.reduceMul, Nat.reduceAdd] at h <;>
    simp only [rawY, rawF, Nat.reduceLT, if_true, if_false, Nat.reduceMul, Nat.reduceAdd] <;>
    simp only [F0, F1, F2, F3, F4, F5, F6, F7, F8, F9, F10, F11, F12, h, Nat.add_sub_cancel_left] <;> exact int_angle _ _

lemma defect_eq (l b n : ℕ) (h : band 0 (off 0 b + n) = b) : defect l b n =
    top (pc b) J (b * J) (X l (b + 1)) (A l · 0) (A l · 1) n - (X l b n + R (l + 1) b n - beta * R l b n) := by
  have hor : ∀ i (x : ℝ) k m, horner b i x m k = ∑ t ∈ range k, pc b J i (m + t) * x ^ t := fun i x k => by
    --> i : ℕ;  x : ℝ;  k : ℕ  ⊢ ∀ (m : ℕ), horner b i x m k = ∑ t ∈ range k, pc b J i (m + t) * x ^ t
    induction k with
    --> ⊢ ∀ (m : ℕ), horner b i x m 0 = ∑ t ∈ range 0, pc b J i (m + t) * x ^ t
    | zero => intro m; rw [horner]; /-> m : ℕ  ⊢ (if 0 = 0 then 0 else pc b J i m + x * horner b i x (m + 1) (0 - 1)) = ∑ t ∈ range 0, pc b J i (m + t) * x ^ t -/ simp
    | succ k ih =>
      --> ih : ∀ (m : ℕ), horner b i x m k = ∑ t ∈ range k, pc b J i (m + t) * x ^ t
      --> ⊢ ∀ (m : ℕ), horner b i x m (k + 1) = ∑ t ∈ range (k + 1), pc b J i (m + t) * x ^ t
      intro m
      --> m : ℕ
      rw [horner, if_neg k.succ_ne_zero, Nat.add_sub_cancel, ih, sum_range_succ', add_comm, mul_sum]
      --> ⊢ ∑ i_1 ∈ range k, x * (pc b J i (m + 1 + i_1) * x ^ i_1) + pc b J i m = ∑ k ∈ range k, pc b J i (m + (k + 1)) * x ^ (k + 1) + pc b J i (m + 0) * x ^ 0
      congr 1
      --> ⊢ ∑ i_1 ∈ range k, x * (pc b J i (m + 1 + i_1) * x ^ i_1) = ∑ k ∈ range k, pc b J i (m + (k + 1)) * x ^ (k + 1)
      · exact sum_congr rfl fun t _ => by rw [add_assoc, add_comm 1]; /-> t : ℕ;  x✝ : t ∈ range k  ⊢ x * (pc b J i (m + (t + 1)) * x ^ t) = pc b J i (m + (t + 1)) * x ^ (t + 1) -/ ring
      --> ⊢ pc b J i m = pc b J i (m + 0) * x ^ 0
      · simp
  have h1 : ∀ i, coef (off 0 b + n) i = co (pc b) J J i n := fun i => by
    --> i : ℕ  ⊢ coef (off 0 b + n) i = co (pc b) J J i n
    simp only [coef, h, Nat.add_sub_cancel_left, hor, zero_add, co]
  rw [defect, top]
  congr 2
  --> ⊢ ∑ i ∈ range (2 * J + 1), coef (off 0 b + n) i * Y l (b + 1) (n + i - J) - (∑ i ∈ range (2 * J + 1), coef (off 0 b + n) i * F l (b + 1) (n + i - J)) * invPi = ∑ i ∈ range (2 * J + 1), co (pc b) J J i n * X l (b + 1) (n + i - J)
  · simp only [h1, X, sum_mul, ← sum_sub_distrib, mul_sub, mul_assoc]
  --> ⊢ ∑ m ∈ range (J + 1), sources l b (n % 2) m * ↑n ^ m = ∑ s ∈ range J, ∑ i ∈ range (2 * s + 1), co (pc b) J s i n * (A l (b * J + s) 0 - (-1) ^ n * (-1) ^ (i + s) * A l (b * J + s) 1)
  · simp only [sources, source, co, sum_mul, mul_sum, ← sum_sub_distrib, ← neg_one_pow_eq_pow_mod_two]
    --> ⊢ ∑ x ∈ range (J + 1), ∑ x_1 ∈ range J, ∑ i ∈ range (2 * x_1 + 1), (pc b x_1 i x * (-1) ^ (0 * (i + x_1)) * A l (b * J + x_1) 0 - (-1) ^ n * (pc b x_1 i x * (-1) ^ (1 * (i + x_1))) * A l (b * J + x_1) 1) * ↑n ^ x = ∑ x ∈ range J, ∑ i ∈ range (2 * x + 1), ∑ i_1 ∈ range (J + 1), pc b x i i_1 * ↑n ^ i_1 * (A l (b * J + x) 0 - (-1) ^ n * (-1) ^ (i + x) * A l (b * J + x) 1)
    rw [sum_comm]
    --> ⊢ ∑ y ∈ range J, ∑ x ∈ range (J + 1), ∑ i ∈ range (2 * y + 1), (pc b y i x * (-1) ^ (0 * (i + y)) * A l (b * J + y) 0 - (-1) ^ n * (pc b y i x * (-1) ^ (1 * (i + y))) * A l (b * J + y) 1) * ↑n ^ x = …
    refine sum_congr rfl fun s _ => ?_
    --> s : ℕ;  x✝ : s ∈ range J
    --> ⊢ ∑ x ∈ range (J + 1), ∑ i ∈ range (2 * s + 1), (pc b s i x * (-1) ^ (0 * (i + s)) * A l (b * J + s) 0 - (-1) ^ n * (pc b s i x * (-1) ^ (1 * (i + s))) * A l (b * J + s) 1) * ↑n ^ x = ∑ i ∈ range (2 * s + 1), ∑ i_1 ∈ range (J + 1), pc b s i i_1 * ↑n ^ i_1 * (A l (b * J + s) 0 - (-1) ^ n * (-1) ^ (i + s) * A l (b * J + s) 1)
    rw [sum_comm]
    --> ⊢ ∑ y ∈ range (2 * s + 1), ∑ x ∈ range (J + 1), (pc b s y x * (-1) ^ (0 * (y + s)) * A l (b * J + s) 0 - (-1) ^ n * (pc b s y x * (-1) ^ (1 * (y + s))) * A l (b * J + s) 1) * ↑n ^ x = …
    exact sum_congr rfl fun i _ => sum_congr rfl fun m _ => by simp only [zero_mul, one_mul]; /-> i : ℕ;  x✝¹ : i ∈ range (2 * s + 1);  m : ℕ;  x✝ : m ∈ range (J + 1)  ⊢ (pc b s i m * (-1) ^ 0 * A l (b * J + s) 0 - (-1) ^ n * (pc b s i m * (-1) ^ (i + s)) * A l (b * J + s) 1) * ↑n ^ m = pc b s i m * ↑n ^ m * … -/ ring

def rowSum (T : ℕ → ℝ) : ℝ := (T (1) + T (2) + T (3) + T (4)) + (T (5) + T (6) + T (7) + T (8)) + (T (9) + T (10) + T (11) + T (12)) + (T (13) + T (14) + T (15) + T (16)) + (T (17) + T (18) + T (19) + T (20)) + (T (21) + T (22) + T (23) + T (24)) + (T (25) + T (26) + T (27) + T (28)) + (T (29) + T (30) + T (31) + T (32)) + (T (33) + T (34) + T (35) + T (36)) + (T (37) + T (38) + T (39) + T (40))

def rowHorner (C : ℕ → ℝ → ℝ) : ℝ := (C 0 (C 1 (C 2 (C 3 (C 4 (C 5 (C 6 (C 7 (C 8 (C 9 (C 10 (C 11 (C 12 (C 13 (C 14 (C 15 (C 16 (C 17 (C 18 (C 19 0))))))))))))))))))))

lemma rowSum_eq (T : ℕ → ℝ) : rowSum T = ∑ i ∈ range (2 * J), T (i + 1) := by
  simp only [rowSum, J, Nat.reduceMul, sum_range_succ, sum_range_zero, Nat.reduceAdd]; ring

lemma rowHorner_eq (C : ℕ → ℝ → ℝ) (c : ℕ → ℝ) (x : ℝ) (h : ∀ m z, m < J → C m z = c m + x * z) :
    rowHorner C = ∑ m ∈ range J, c m * x ^ m := by
  unfold J at h
  --> h : ∀ (m : ℕ) (z : ℝ), m < 20 → C m z = c m + x * z
  simp (disch := omega) only [rowHorner, h, J, sum_range_succ, sum_range_zero]; ring

local macro "sweep_case " h:term : tactic => `(tactic| (
  refine Eq.trans ($h _) ?_
  simp only [Nat.reduceMul, Nat.reduceAdd, Nat.reduceSub] at *
  iterate 6 refine Eq.trans (if_neg (by omega)) ?_
  refine congrArg Neg.neg (Eq.trans (if_neg (by omega)) ?_)
  rfl))

set_option maxHeartbeats 4000000 in
/-- The main sweep of each pass, as numerics.py defines it. -/
lemma sweep_eq {l t b poly n here : ℕ} (hl : l < NP) (hb : band (2 * l + 1) t = b) (b0 : 0 < b)
    (hp : poly = off (2 * l + 1) b + 2 * J + Npre l b + 3 * J) (ht : poly + 2 * J ≤ t)
    (hn : n = poly + 3 * J + N l b - 1 - t) (hh : here = poly + 3 * J + N l b - 1 - n) :
    rawY l t = -((rowSum (fun i => if here - i < t then
        if J ≤ n + i ∧ n + i < N l b + J then coef (off 0 b + n) i * rawY l (here - i) else 0 else 0)
      + rowHorner (fun m z => if poly + n % 2 * J + m < t then rawY l (poly + n % 2 * J + m) + n * z else 0)
      + (if l = 0 then 0 else if b < solved (l - 1) ∧ n < N (l - 1) b + J then beta * rawR (l - 1) (off (2 * l) b + n) else 0)
      - if 0 < b ∧ n < N l (b - 1) then
        if off (2 * l + 1) b - 1 - n < t then rawY l (off (2 * l + 1) b - 1 - n) else 0 else 0) / coef (off 0 b + n) 0) := by
  subst hh hn hp hb
  --> b0 : 0 < band (2 * l + 1) t
  --> ht : off (2 * l + 1) (band (2 * l + 1) t) + 2 * J + Npre l (band (2 * l + 1) t) + 3 * J + 2 * J ≤ t
  --> ⊢ (long)
  unfold NP at hl
  --> hl : l < 14  ⊢ (long)
  interval_cases l <;> simp only [rawY, rawR, Nat.reduceSub, Nat.reduceLT, Nat.reduceEqDiff, if_true, if_false, rowSum, rowHorner]
  --> hl : 0 < 14;  b0 : 0 < band (2 * 0 + 1) t
  --> ht : off (2 * 0 + 1) (band (2 * 0 + 1) t) + 2 * J + Npre 0 (band (2 * 0 + 1) t) + 3 * J + 2 * J ≤ t
  --> ⊢ (long)
  · sweep_case Y0.eq_1
  --> hl : 1 < 14;  b0 : 0 < band (2 * 1 + 1) t
  --> ht : off (2 * 1 + 1) (band (2 * 1 + 1) t) + 2 * J + Npre 1 (band (2 * 1 + 1) t) + 3 * J + 2 * J ≤ t
  --> ⊢ (long)
  · sweep_case Y1.eq_1
  --> hl : 2 < 14;  b0 : 0 < band (2 * 2 + 1) t
  --> ht : off (2 * 2 + 1) (band (2 * 2 + 1) t) + 2 * J + Npre 2 (band (2 * 2 + 1) t) + 3 * J + 2 * J ≤ t
  --> ⊢ (long)
  · sweep_case Y2.eq_1
  --> hl : 3 < 14;  b0 : 0 < band (2 * 3 + 1) t
  --> ht : off (2 * 3 + 1) (band (2 * 3 + 1) t) + 2 * J + Npre 3 (band (2 * 3 + 1) t) + 3 * J + 2 * J ≤ t
  --> ⊢ (long)
  · sweep_case Y3.eq_1
  --> hl : 4 < 14;  b0 : 0 < band (2 * 4 + 1) t
  --> ht : off (2 * 4 + 1) (band (2 * 4 + 1) t) + 2 * J + Npre 4 (band (2 * 4 + 1) t) + 3 * J + 2 * J ≤ t
  --> ⊢ (long)
  · sweep_case Y4.eq_1
  --> hl : 5 < 14;  b0 : 0 < band (2 * 5 + 1) t
  --> ht : off (2 * 5 + 1) (band (2 * 5 + 1) t) + 2 * J + Npre 5 (band (2 * 5 + 1) t) + 3 * J + 2 * J ≤ t
  --> ⊢ (long)
  · sweep_case Y5.eq_1
  --> hl : 6 < 14;  b0 : 0 < band (2 * 6 + 1) t
  --> ht : off (2 * 6 + 1) (band (2 * 6 + 1) t) + 2 * J + Npre 6 (band (2 * 6 + 1) t) + 3 * J + 2 * J ≤ t
  --> ⊢ (long)
  · sweep_case Y6.eq_1
  --> hl : 7 < 14;  b0 : 0 < band (2 * 7 + 1) t
  --> ht : off (2 * 7 + 1) (band (2 * 7 + 1) t) + 2 * J + Npre 7 (band (2 * 7 + 1) t) + 3 * J + 2 * J ≤ t
  --> ⊢ (long)
  · sweep_case Y7.eq_1
  --> hl : 8 < 14;  b0 : 0 < band (2 * 8 + 1) t
  --> ht : off (2 * 8 + 1) (band (2 * 8 + 1) t) + 2 * J + Npre 8 (band (2 * 8 + 1) t) + 3 * J + 2 * J ≤ t
  --> ⊢ (long)
  · sweep_case Y8.eq_1
  --> hl : 9 < 14;  b0 : 0 < band (2 * 9 + 1) t
  --> ht : off (2 * 9 + 1) (band (2 * 9 + 1) t) + 2 * J + Npre 9 (band (2 * 9 + 1) t) + 3 * J + 2 * J ≤ t
  --> ⊢ (long)
  · sweep_case Y9.eq_1
  --> hl : 10 < 14;  b0 : 0 < band (2 * 10 + 1) t
  --> ht : off (2 * 10 + 1) (band (2 * 10 + 1) t) + 2 * J + Npre 10 (band (2 * 10 + 1) t) + 3 * J + 2 * J ≤ t
  --> ⊢ (long)
  · sweep_case Y10.eq_1
  --> hl : 11 < 14;  b0 : 0 < band (2 * 11 + 1) t
  --> ht : off (2 * 11 + 1) (band (2 * 11 + 1) t) + 2 * J + Npre 11 (band (2 * 11 + 1) t) + 3 * J + 2 * J ≤ t
  --> ⊢ (long)
  · sweep_case Y11.eq_1
  --> hl : 12 < 14;  b0 : 0 < band (2 * 12 + 1) t
  --> ht : off (2 * 12 + 1) (band (2 * 12 + 1) t) + 2 * J + Npre 12 (band (2 * 12 + 1) t) + 3 * J + 2 * J ≤ t
  --> ⊢ (long)
  · sweep_case Y12.eq_1
  --> hl : 13 < 14;  b0 : 0 < band (2 * 13 + 1) t
  --> ht : off (2 * 13 + 1) (band (2 * 13 + 1) t) + 2 * J + Npre 13 (band (2 * 13 + 1) t) + 3 * J + 2 * J ≤ t
  --> ⊢ (long)
  · sweep_case Y13.eq_1

lemma residual_eq {l b n : ℕ} (hl : l < NP) (hn : n < N l b + J) : Numerics.residual l b n = defect l b n := by
  rw [Numerics.residual]
  --> ⊢ (if 0 < b ∧ b < solved l ∧ J ≤ n ∧ off (2 * l + 1) (b + 1) = off (2 * l + 1) b + Npre l b + 7 * J + N l b ∧ band (2 * l + 1) (off (2 * l + 1) (b + 1) - 1 - (n - J)) = b ∧ coef (off 0 b + n) 0 ≠ 0 then ∑ m ∈ range (J + 1), change l b (n % 2) m * ↑n ^ m - R (l + 1) b n - (∑ i ∈ range (2 * J + 1), coef (off 0 b + n) i * F l (b + 1) (n + i - J) - F l b n) * invPi else defect l b n) = defect l b n
  split_ifs with h
  swap
  --> h : ¬(0 < b ∧ b < solved l ∧ J ≤ n ∧ off (2 * l + 1) (b + 1) = off (2 * l + 1) b + Npre l b + 7 * J + N l b ∧ band (2 * l + 1) (off (2 * l + 1) (b + 1) - 1 - (n - J)) = b ∧ coef (off 0 b + n) 0 ≠ 0)
  --> ⊢ defect l b n = defect l b n
  · rfl
  --> h : 0 < b ∧ b < solved l ∧ J ≤ n ∧ off (2 * l + 1) (b + 1) = off (2 * l + 1) b + Npre l b + 7 * J + N l b ∧ band (2 * l + 1) (off (2 * l + 1) (b + 1) - 1 - (n - J)) = b ∧ coef (off 0 b + n) 0 ≠ 0
  --> ⊢ … = defect l b n
  obtain ⟨b0, b1, n0, ho, hb, hc⟩ := h
  --> b0 : 0 < b;  b1 : b < solved l;  n0 : J ≤ n
  --> ho : off (2 * l + 1) (b + 1) = off (2 * l + 1) b + Npre l b + 7 * J + N l b
  --> hb : band (2 * l + 1) (off (2 * l + 1) (b + 1) - 1 - (n - J)) = b;  hc : coef (off 0 b + n) 0 ≠ 0
  have J0 : 0 < J := by decide
  have hp : n % 2 * J ≤ J := by rcases Nat.mod_two_eq_zero_or_one n with h | h <;> simp [h]
  have := sweep_eq (n := n) hl hb b0 rfl (by omega) (by omega) rfl
  rw [rowSum_eq, rowHorner_eq _ _ _ fun m z hm => if_pos (by omega),
    sum_congr rfl (g := fun i => coef (off 0 b + n) (i + 1) * Y l (b + 1) (n + (i + 1) - J)) fun i _ => by
      --> i : ℕ;  x✝ : i ∈ range (2 * J)
      --> ⊢ (if off (2 * l + 1) b + 2 * J + Npre l b + 3 * J + 3 * J + N l b - 1 - n - (i + 1) < off (2 * l + 1) (b + 1) - 1 - (n - J) then if J ≤ n + (i + 1) ∧ n + (i + 1) < N l b + J then coef (off 0 b + n) (i + 1) * rawY l (off (2 * l + 1) b + 2 * J + Npre l b + 3 * J + 3 * J + N l b - 1 - n - (i + 1)) else 0 else 0) = coef (off 0 b + n) (i + 1) * Y l (b + 1) (n + (i + 1) - J)
      rw [if_pos (by omega), Y, Nat.add_sub_cancel]
      --> ⊢ (if … then … else 0) = coef (off 0 b + n) (i + 1) * if 0 < b + 1 ∧ b + 1 ≤ solved l ∧ n + (i + 1) - J < N l b then rawY l (off (2 * l + 1) (b + 1) - 1 - (n + (i + 1) - J)) else 0
      by_cases h : n + (i + 1) < N l b + J
      --> h : n + (i + 1) < N l b + J
      · rw [if_pos (by omega), if_pos (by omega)]; congr 2; /-> ⊢ … - (i + 1) = off (2 * l + 1) (b + 1) - 1 - (n + (i + 1) - J) -/ omega
      --> h : ¬n + (i + 1) < N l b + J
      · rw [if_neg (by omega), if_neg (by omega), mul_zero],
    if_pos (show off (2 * l + 1) b - 1 - n < off (2 * l + 1) (b + 1) - 1 - (n - J) by omega), ← neg_div, eq_div_iff hc] at this
  have e1 : (if l = 0 then 0 else if b < solved (l - 1) ∧ n < N (l - 1) b + J then
      beta * rawR (l - 1) (off (2 * l) b + n) else 0) = beta * R l b n := by
    rw [R]; /-> ⊢ … = beta * if 0 < l ∧ l < NP ∧ b < solved (l - 1) ∧ n < N (l - 1) b + J then rawR (l - 1) (off (2 * l) b + n) else 0 -/ split_ifs <;> first | omega | simp only [mul_zero]
  have e2 : (if 0 < b ∧ n < N l (b - 1) then rawY l (off (2 * l + 1) b - 1 - n) else 0) = Y l b n := by
    rw [Y]; /-> ⊢ … = if 0 < b ∧ b ≤ solved l ∧ n < N l (b - 1) then rawY l (off (2 * l + 1) b - 1 - n) else 0 -/ exact if_congr (by omega) rfl rfl
  have e3 : rawY l (off (2 * l + 1) (b + 1) - 1 - (n - J)) = Y l (b + 1) (n - J) := by
    rw [Y, Nat.add_sub_cancel, if_pos (by omega)]
  have e4 : ∑ m ∈ range (J + 1), change l b (n % 2) m * (n : ℝ) ^ m = ∑ m ∈ range (J + 1), sources l b (n % 2) m * (n : ℝ) ^ m
      - ∑ m ∈ range J, rawY l (off (2 * l + 1) b + 2 * J + Npre l b + 3 * J + n % 2 * J + m) * (n : ℝ) ^ m := by
    simp only [change, sub_mul, sum_sub_distrib]
    --> ⊢ ∑ x ∈ range (J + 1), sources l b (n % 2) x * ↑n ^ x - ∑ x ∈ range (J + 1), (if b < solved l ∧ x < J then rawY l (… + x) else 0) * ↑n ^ x = ∑ m ∈ range (J + 1), sources l b (n % 2) m * ↑n ^ m - ∑ m ∈ range J, rawY l (off (2 * l + 1) b + 2 * J + Npre l b + 3 * J + n % 2 * J + m) * ↑n ^ m
    rw [sub_right_inj, sum_range_succ, if_neg (by omega), zero_mul, add_zero]
    --> ⊢ ∑ x ∈ range J, … = …
    exact sum_congr rfl fun m hm => by rw [if_pos ⟨b1, mem_range.1 hm⟩]
  rw [e1, e2, e3] at this
  --> this : Y l (b + 1) (n - J) * coef (off 0 b + n) 0 = -(∑ i ∈ range (2 * J), coef (off 0 b + n) (i + 1) * Y l (b + 1) (n + (i + 1) - J) + ∑ m ∈ range J, rawY l (off (2 * l + 1) b + 2 * J + Npre l b + 3 * J + n % 2 * J + m) * ↑n ^ m + beta * R l b n - Y l b n)
  rw [defect, e4, X, sum_range_succ' fun i => coef (off 0 b + n) i * Y l (b + 1) (n + i - J), add_zero]
  linear_combination -this

lemma link_eq (r NP T : ℕ) (w : ℝ) (w0 : 0 < w) (d a a' : ℕ → ℝ) (T0 : 0 < T) :
    (∑ c ∈ range (r * NP + T), (∑ l ∈ range NP, ((if r * l ≤ c ∧ c < r * l + T then d (c - r * l) * 2 * a l else 0)
      - if c = r * l then w * a' l else 0)) / w ^ (c + 1)) / w ^ r =
    ∑ l ∈ range NP, (2 * (∑ t ∈ range T, d t / w ^ (t + 1)) * a l - a' l) / (w ^ r) ^ (l + 1) := by
  simp only [sum_div]
  --> ⊢ ∑ x ∈ range (r * NP + T), ∑ i ∈ range NP, ((if r * i ≤ x ∧ x < r * i + T then d (x - r * i) * 2 * a i else 0) - if x = r * i then w * a' i else 0) / w ^ (x + 1) / w ^ r = …
  rw [sum_comm]
  --> ⊢ ∑ y ∈ range NP, ∑ x ∈ range (r * NP + T), ((if r * y ≤ x ∧ x < r * y + T then d (x - r * y) * 2 * a y else 0) - if x = r * y then w * a' y else 0) / w ^ (x + 1) / w ^ r = …
  refine sum_congr rfl fun l hl => ?_
  --> l : ℕ;  hl : l ∈ range NP
  --> ⊢ ∑ x ∈ range (r * NP + T), ((if r * l ≤ x ∧ x < r * l + T then d (x - r * l) * 2 * a l else 0) - if x = r * l then w * a' l else 0) / w ^ (x + 1) / w ^ r = …
  have hl := Nat.mul_le_mul_left r (mem_range.1 hl).le
  --> hl : r * l ≤ r * NP
  simp only [sub_div, sum_sub_distrib, ite_div, zero_div]
  --> ⊢ ((∑ x ∈ range (r * NP + T), if r * l ≤ x ∧ x < r * l + T then d (x - r * l) * 2 * a l / w ^ (x + 1) / w ^ r else 0) - ∑ x ∈ range (r * NP + T), if x = r * l then w * a' l / w ^ (x + 1) / w ^ r else 0) = … / (w ^ r) ^ (l + 1) - a' l / (w ^ r) ^ (l + 1)
  congr 1
  --> ⊢ (∑ x ∈ range (r * NP + T), if r * l ≤ x ∧ x < r * l + T then d (x - r * l) * 2 * a l / w ^ (x + 1) / w ^ r else 0) = (2 * ∑ t ∈ range T, d t / w ^ (t + 1)) * a l / (w ^ r) ^ (l + 1)
  · rw [← sum_filter, show (range (r * NP + T)).filter (fun c => r * l ≤ c ∧ c < r * l + T) = Ico (r * l) (r * l + T) by
      ext; simp; omega, sum_Ico_eq_sum_range]
    --> ⊢ ∑ k ∈ range (r * l + T - r * l), d (r * l + k - r * l) * 2 * a l / w ^ (r * l + k + 1) / w ^ r = …
    simp only [Nat.add_sub_cancel_left, mul_sum, sum_mul, sum_div]
    --> ⊢ ∑ x ∈ range T, d x * 2 * a l / w ^ (r * l + x + 1) / w ^ r = ∑ i ∈ range T, 2 * (d i / w ^ (i + 1)) * a l / (w ^ r) ^ (l + 1)
    exact sum_congr rfl fun t _ => by field_simp; /-> t : ℕ;  x✝ : t ∈ range T  ⊢ d t * a l * w ^ (t + 1) * (w ^ r) ^ (l + 1) = d t * a l * w ^ (r * l + t + 1) * w ^ r -/ ring
  --> ⊢ (∑ x ∈ range (r * NP + T), if x = r * l then w * a' l / w ^ (x + 1) / w ^ r else 0) = a' l / (w ^ r) ^ (l + 1)
  · rw [sum_ite_eq', if_pos (mem_range.2 (by omega))]; field_simp; /-> ⊢ w * a' l * (w ^ r) ^ (l + 1) = a' l * w ^ (r * l + 1) * w ^ r -/ ring

theorem small (h : Facts) : Small g Numerics.slope := by
  obtain ⟨⟨hβ, H0, HR0, E0, g1, g2, one⟩, hns, bA, hlink, rows, -⟩ := h
  --> hβ : beta = base ^ 10;  H0 : 0 < H;  HR0 : 0 < HR;  E0 : 0 < E;  g1 : 1 ≤ g;  g2 : g ≤ 2
  --> one : ∑ l ∈ range NP, A l 0 0 / beta ^ (l + 1) = 1
  --> hns : ∀ l < NP, solved l < NB ∧ solved (l - 1) ≤ solved l
  --> bA : ∀ j < NB * J, ∀ l < NP, ∀ odd < 2, |A l j odd| ≤ H
  --> hlink : ∀ j < NB * J, gamma ^ j * |link j| ≤ E
  have w0 : 0 < base := pow_pos two_pos _
  have row := fun l (hl : l < NP) b (hb : b ≤ solved l) =>
    (rows b (hb.trans_lt (hns l hl).1) l hl).resolve_left (not_lt.2 hb)
  have X0 : ∀ l b n, b = 0 ∨ solved l < b ∨ N l (b - 1) ≤ n → X l b n = 0 := fun l b n h => by
    --> l b n : ℕ;  h : b = 0 ∨ solved l < b ∨ N l (b - 1) ≤ n  ⊢ X l b n = 0
    rw [X, Y, F, if_neg (by omega), if_neg (by omega)]; /-> ⊢ 0 - 0 * invPi = 0 -/ simp
  have R0 : ∀ l b n, l = 0 ∨ NP ≤ l ∨ solved (l - 1) ≤ b ∨ N (l - 1) b + J ≤ n → R l b n = 0 := fun l b n h => by
    --> l b n : ℕ;  h : l = 0 ∨ NP ≤ l ∨ solved (l - 1) ≤ b ∨ N (l - 1) b + J ≤ n  ⊢ R l b n = 0
    rw [R, if_neg (by omega)]
  have A0 : ∀ l j o, solved l * J ≤ j → A l j o = 0 := fun l j o h => by rw [A, if_neg (by omega)]
  have Xind : ∀ (p : ℝ → Prop) l, p 0 → (∀ b < solved l, ∀ n < N l b, p (X l (b + 1) n)) → ∀ b n, p (X l b n) := by
    intro p l p0 h b n
    --> p : ℝ → Prop;  l : ℕ;  p0 : p 0;  h : ∀ b < solved l, ∀ n < N l b, p (X l (b + 1) n);  b n : ℕ
    by_cases hz : b = 0 ∨ solved l < b ∨ N l (b - 1) ≤ n
    --> hz : b = 0 ∨ solved l < b ∨ N l (b - 1) ≤ n
    · rwa [X0 l b n hz]
    --> hz : ¬(b = 0 ∨ solved l < b ∨ N l (b - 1) ≤ n)
    · have := h (b - 1) (by omega) n (by omega); /-> this : p (X l (b - 1 + 1) n) -/ rwa [Nat.sub_add_cancel (by omega)] at this
  refine Cert.small (β := beta) (H := H) (HR := HR) (ns := solved) (N := N) (pc := pc) (X := X) (R := R)
    (A := fun l j => A l j 0) (A' := fun l j => A l j 1) ?_ (by norm_num [wavenumber]) g1 g2 (pow_pos two_pos _) E0
  --> ⊢ Cert (2 * g) beta H HR E J NP NB Nmax solved N pc X R (fun l j => A l j 0) fun l j => A l j 1
  refine ⟨poly, fun l hl => (hns l hl).1, X0, fun b n => ⟨R0 _ _ _ (by omega), R0 _ _ _ (by omega), fun l hl hb =>
      ⟨R0 _ _ _ (by have := hns l hl; omega), R0 _ _ _ (by rw [Nat.add_sub_cancel]; /-> b n l : ℕ;  hl : l < NP;  hb : solved l < b  ⊢ l + 1 = 0 ∨ NP ≤ l + 1 ∨ solved l ≤ b ∨ N l b + J ≤ n -/ omega)⟩⟩,
    fun l j h => ⟨A0 l j 0 h, A0 l j 1 h⟩, fun l hl => ?_, fun l b n => ?_, fun l hl j => ?_, one, fun j hj => ?_,
    fun l hl b hb => ⟨(row l hl b hb).1, (row l hl b hb).2.1, fun n hn => ?_⟩⟩
  --> l : ℕ;  hl : l < NP  ⊢ ∀ (b n : ℕ), |X l b n| ≤ H
  · exact Xind (|·| ≤ H) l (by rw [abs_zero]; exact H0.le) fun b hb n hn => ((row l hl b hb.le).2.2 n (by omega)).2.2.1
  --> l b n : ℕ  ⊢ |R l b n| ≤ HR
  · by_cases hz : l = 0 ∨ NP ≤ l ∨ solved (l - 1) ≤ b ∨ N (l - 1) b + J ≤ n
    --> hz : l = 0 ∨ NP ≤ l ∨ solved (l - 1) ≤ b ∨ N (l - 1) b + J ≤ n
    · rw [R0 l b n hz, abs_zero]; /-> ⊢ 0 ≤ HR -/ exact HR0.le
    --> hz : ¬(l = 0 ∨ NP ≤ l ∨ solved (l - 1) ≤ b ∨ N (l - 1) b + J ≤ n)
    · have := ((row (l - 1) (by omega) b (by omega)).2.2 n (by omega)).2.2.2.1
      --> this : |R (l - 1 + 1) b n| ≤ HR
      rwa [Nat.sub_add_cancel (by omega)] at this
  --> l : ℕ;  hl : l < NP;  j : ℕ  ⊢ |A l j 0| ≤ H ∧ |A l j 1| ≤ H
  · rcases lt_or_ge j (NB * J) with hj | hj
    --> hj : j < NB * J
    · exact ⟨bA j hj l hl 0 (by omega), bA j hj l hl 1 (by omega)⟩
    --> hj : NB * J ≤ j
    · have := (Nat.mul_le_mul_right J (hns l hl).1.le).trans hj
      --> this : solved l * J ≤ j
      simp only [A0 l j _ this, abs_zero, H0.le, and_self]
  --> j : ℕ;  hj : j < NB * J
  --> ⊢ (2 * g) ^ j * |∑ l ∈ range NP, (2 * g * A l (j + 1) 0 - A l j 1) / beta ^ (l + 1)| ≤ E
  · have := hlink j hj
    --> this : gamma ^ j * |link j| ≤ E
    rwa [link, hβ, link_eq _ _ _ _ w0 limb (fun l => A l (j + 1) 0) (fun l => A l j 1) (by decide), ← hβ] at this
  --> l : ℕ;  hl : l < NP;  b : ℕ;  hb : b ≤ solved l;  n : ℕ;  hn : n < N l b + J
  --> ⊢ |top (pc b) J (b * J) (X l (b + 1)) (fun j => A l j 0) (fun j => A l j 1) n - (X l b n + R (l + 1) b n - beta * R l b n)| ≤ E * beta ^ (l + 1) / (2 * g) ^ (b * J) * KK (b * J) ^ n
  · obtain ⟨h1, -, -, -, h2⟩ := (row l hl b hb).2.2 n hn
    --> h1 : band 0 (off 0 b + n) = b
    --> h2 : |Numerics.residual l b n| < if l + 1 < NP then 1 else tol l b * ↑(2 * (b * J) + 3) ^ n
    rw [residual_eq hl hn, defect_eq l b n h1] at h2
    --> h2 : |top (pc b) J (b * J) (X l (b + 1)) (fun x => A l x 0) (fun x => A l x 1) n - (X l b n + R (l + 1) b n - beta * R l b n)| < …
    split_ifs at h2 with hl'
    swap
    --> hl' : ¬l + 1 < NP;  h2 : … < tol l b * ↑(2 * (b * J) + 3) ^ n
    · exact h2.le
    --> hl' : l + 1 < NP
    --> h2 : |top (pc b) J (b * J) (X l (b + 1)) (fun x => A l x 0) (fun x => A l x 1) n - (X l b n + R (l + 1) b n - beta * R l b n)| < 1
    have iX := Xind IsInt l .zero fun b hb n hn => by
      --> hb✝ : b✝ ≤ solved l;  hn✝ : n✝ < N l b✝ + J;  h1 : band 0 (off 0 b✝ + n✝) = b✝
      --> h2 : |top (pc b✝) J (b✝ * J) (X l (b✝ + 1)) (fun x => A l x 0) (fun x => A l x 1) n✝ - (X l b✝ n✝ + R (l + 1) b✝ n✝ - beta * R l b✝ n✝)| < 1
      --> hb : b < solved l;  hn : n < N l b  ⊢ IsInt (X l (b + 1) n)
      rw [X, Y, F, Nat.add_sub_cancel, if_pos (by omega), if_pos (by omega)]
      --> ⊢ IsInt (rawY l (off (2 * l + 1) (b + 1) - 1 - n) - rawF l (off (2 * l + 2) b + n) * invPi)
      exact int_raw hl' (((row l hl b hb.le).2.2 n (by omega)).2.1.resolve_left hb.ne)
    --> iX : ∀ (b n : ℕ), IsInt (X l b n)
    obtain ⟨k, hk⟩ : IsInt (top (pc b) J (b * J) (X l (b + 1)) (A l · 0) (A l · 1) n
        - (X l b n + R (l + 1) b n - beta * R l b n)) :=
      .sub (.add (.sum fun i => .mul (int_co _ _ _ _) (iX _ _)) (.sum fun s => .sum fun i => .mul (int_co _ _ _ _)
        (.sub (int_A _ _ _) (.mul (.mul (.sign _) (.sign _)) (int_A _ _ _)))))
        (.sub (.add (iX _ _) (int_R _ _ _)) (.mul (.pow _ .two) (int_R _ _ _)))
    rw [hk] at h2 ⊢
    --> h2 : |↑k| < 1  ⊢ |↑k| ≤ E * beta ^ (l + 1) / (2 * g) ^ (b * J) * KK (b * J) ^ n
    obtain rfl : k = 0 := Int.abs_lt_one_iff.1 (by exact_mod_cast h2)
    --> ⊢ |↑0| ≤ E * beta ^ (l + 1) / (2 * g) ^ (b * J) * KK (b * J) ^ n
    rw [Int.cast_zero, abs_zero]
    --> ⊢ 0 ≤ E * beta ^ (l + 1) / (2 * g) ^ (b * J) * KK (b * J) ^ n
    exact mul_nonneg (div_nonneg (mul_nonneg E0.le (pow_pos (pow_pos two_pos _) _).le) (pow_nonneg (by linarith) _))
      (pow_nonneg (Nat.cast_nonneg _) _)

end GMGT
end

/-! ## From the digits of `g` in numerics.py to the decimals in the theorem -/
namespace GMGT
open Finset

lemma decimals {g gap : ℝ} {limb : ℕ → ℝ} {lo hi e : ℕ} (digit : ℕ → ℕ) (T w d : ℕ) (hl : ∀ t, limb t = digit t)
    (hg : g = ∑ t ∈ range T, limb t / (2 ^ w) ^ (t + 1)) (hgap : gap = 1 / 2 ^ d)
    (h : let G := (List.range T).foldl (fun a t => a * 2 ^ w + digit t) 0
      (lo * 2 ^ d + 10 ^ e) * ((2 ^ w) ^ T * 2) ≤ G * (10 ^ e * 2 ^ d) ∧
      (G * 2 ^ d + (2 ^ w) ^ T * 2) * 10 ^ e ≤ hi * ((2 ^ w) ^ T * 2 * 2 ^ d)) :
    (OfScientific.ofScientific lo true e : ℝ) ≤ g / 2 - gap ∧ g / 2 + gap ≤ (OfScientific.ofScientific hi true e : ℝ) := by
  have sci : ∀ m, (OfScientific.ofScientific m true e : ℝ) = m / 10 ^ e := fun m => by
    --> m : ℕ  ⊢ OfScientific.ofScientific m true e = ↑m / 10 ^ e
    rw [← Rat.cast_ofScientific, show (OfScientific.ofScientific m true e : ℚ) = _ from Rat.ofScientific_true_def, Rat.mkRat_eq_div]; push_cast; /-> ⊢ ↑(OfNat.ofNat m) / 10 ^ OfNat.ofNat e = ↑m / 10 ^ e -/ rfl
  have : ∀ T, ∑ t ∈ range T, limb t / (2 ^ w) ^ (t + 1) =
      (((List.range T).foldl (fun a t => a * 2 ^ w + digit t) 0 : ℕ) : ℝ) / (2 ^ w) ^ T := fun T => by
    --> hg : g = ∑ t ∈ range T✝, limb t / (2 ^ w) ^ (t + 1)
    --> h : let G := List.foldl (fun a t => a * 2 ^ w + digit t) 0 (List.range T✝); (lo * 2 ^ d + 10 ^ e) * ((2 ^ w) ^ T✝ * 2) ≤ G * (10 ^ e * 2 ^ d) ∧ (G * 2 ^ d + (2 ^ w) ^ T✝ * 2) * 10 ^ e ≤ hi * ((2 ^ w) ^ T✝ * 2 * 2 ^ d)
    --> ⊢ ∑ t ∈ range T, limb t / (2 ^ w) ^ (t + 1) = ↑(List.foldl (fun a t => a * 2 ^ w + digit t) 0 (List.range T)) / (2 ^ w) ^ T
    induction T with
    --> hg : g = ∑ t ∈ range T, limb t / (2 ^ w) ^ (t + 1)
    --> h : let G := List.foldl (fun a t => a * 2 ^ w + digit t) 0 (List.range T); (lo * 2 ^ d + 10 ^ e) * ((2 ^ w) ^ T * 2) ≤ G * (10 ^ e * 2 ^ d) ∧ (G * 2 ^ d + (2 ^ w) ^ T * 2) * 10 ^ e ≤ hi * ((2 ^ w) ^ T * 2 * 2 ^ d)
    --> ⊢ ∑ t ∈ range 0, limb t / (2 ^ w) ^ (t + 1) = ↑(List.foldl (fun a t => a * 2 ^ w + digit t) 0 (List.range 0)) / (2 ^ w) ^ 0
    | zero => simp
    --> ih : ∑ t ∈ range T, limb t / (2 ^ w) ^ (t + 1) = ↑(List.foldl (fun a t => a * 2 ^ w + digit t) 0 (List.range T)) / (2 ^ w) ^ T
    --> ⊢ ∑ t ∈ range (T + 1), limb t / (2 ^ w) ^ (t + 1) = ↑(List.foldl (fun a t => a * 2 ^ w + digit t) 0 (List.range (T + 1))) / (2 ^ w) ^ (T + 1)
    | succ T ih => rw [sum_range_succ, ih, hl]; simp [List.range_succ]; field_simp; /-> ⊢ ↑(List.foldl (fun a t => a * 2 ^ w + digit t) 0 (List.range T)) * (2 ^ w) ^ (T + 1) + (2 ^ w) ^ T * ↑(digit T) = (2 ^ w) ^ T * (↑(List.foldl (fun a t => a * 2 ^ w + digit t) 0 (List.range T)) * 2 ^ w + ↑(digit T)) -/ ring
  rw [sci, sci, hg, hgap, this, div_div, le_sub_iff_add_le, div_add_div _ _ (by positivity) (by positivity),
    div_add_div _ _ (by positivity) (by positivity), div_le_div_iff₀ (by positivity) (by positivity),
    div_le_div_iff₀ (by positivity) (by positivity), mul_one, mul_one]
  --> ⊢ (↑lo * 2 ^ d + 10 ^ e) * ((2 ^ w) ^ T * 2) ≤ ↑(List.foldl (fun a t => a * 2 ^ w + digit t) 0 (List.range T)) * (10 ^ e * 2 ^ d) ∧ (↑(List.foldl (fun a t => a * 2 ^ w + digit t) 0 (List.range T)) * 2 ^ d + (2 ^ w) ^ T * 2) * 10 ^ e ≤ ↑hi * ((2 ^ w) ^ T * 2 * 2 ^ d)
  exact_mod_cast h

end GMGT

def GMGT.digit (t : ℕ) : ℕ :=
  (if t < 65 then (if t < 32 then (if t < 16 then (if t < 8 then (if t < 4 then (if t < 2 then (if t < 1 then … (a table of numbers)

theorem GMGT.limb_eq (t : ℕ) : Numerics.limb t = GMGT.digit t := by
  unfold Numerics.limb GMGT.digit; push_cast; rfl

open Numerics in
theorem GMGT.enclosure {lo hi : ℝ} (h : Facts) (d : lo ≤ g / 2 - gap ∧ g / 2 + gap ≤ hi) : Claim lo ∧ ¬Claim hi := by
  have hk : wavenumber = wave := by norm_num [wavenumber, wave]
  obtain ⟨first, cell, last, final, -⟩ := h.2.2.2.2.2
  --> first : 0 < g ∧ 1 ≤ rate ∧ 0 < gR 0 ∧ gd ≤ 1 / 2 ∧ |gU 0 - gR 0| + gR 0 * gd ≤ ge 0 ∧ |gP 0 - 1| + gd ≤ gf 0 ∧ g * (1 + gd) ^ 2 * gR 0 ^ 2 / 2 ≤ gM 0 ∧ 3 / 2 * g * (1 + gd) ^ 6 * gZ ≤ gwell 0 ^ 2 * (1 - gd) ^ 8
  --> last : 1 / 100 ≤ gU cells - gt ∧ gM cells + g * gwell cells / gR cells * (gU cells + gt) ^ 2 ≤ gZ ∧ 12 * (g * gwell cells / gR cells) * (gU cells + gt) ^ 6 * gZ ≤ (gU cells - gt) ^ 8
  --> final : 1 ≤ g ∧ 0 < Numerics.slope ∧ g * Numerics.slope ≤ 1 / 100000000 ∧ 400 * g * (g * Numerics.slope) ≤ gap ∧ 20000 * (g * Numerics.slope * crude) * (g / 2 + gap) < gap
  have G : GMGT.Grid wave g (g * Real.exp g) g rate gZ gd gt cells gR gU gP ge gf gM gwid gV gdV grad :=
    ⟨fun _ => rfl, fun _ => rfl, fun _ => rfl, fun _ => rfl, rfl, rfl, first, cell, last⟩
  exact GMGT.bounds hk (GMGT.small h) G final d.1 d.2

theorem main : Facts → Claim (0.839903886698228015277755…(31268 characters)) ∧ ¬Claim (0.839903886698228015277755…(31268 characters)) :=
  fun h => GMGT.enclosure h (GMGT.decimals GMGT.digit Numerics.limbs 800 103862 GMGT.limb_eq
    (by unfold Numerics.g Numerics.base; rfl) (by unfold Numerics.gap; rfl) (by decide +kernel))
```
